# Positron affinity of BeLi₂H₂: bounds proved in Lean

## Problem

I want rigorous lower and upper bounds on the amount, in hartree, by which adding a positron reduces the lowest energy of the cluster BeLi₂H₂. The lowest energy is the infimum of the spectrum, whether or not the particles stay together. The nuclei are fixed. The Hamiltonian is the nonrelativistic Coulomb one for point charges, with no other interaction. Energies include the repulsion of the fixed nuclei. The Lean file below gives their positions in bohr, and the masses in electron masses. Any total spin is allowed: the file shares identical particles evenly among their spin projections, which loses no energy level.

## Result

The exact value is between 0 and 40.940881.

## The claim in Lean 4

```lean
import Mathlib

open MeasureTheory

abbrev Space := EuclideanSpace ℝ (Fin 3)

/-- `N` quantum particles: their masses, their potential energy, and a condition on their wave function. -/
structure Particles (N : ℕ) where
  mass : Fin N → ℝ
  potential : (Fin N → Space) → ℝ
  Allowed : ((Fin N → Space) → ℝ) → Prop

def Particles.IsState {N : ℕ} (S : Particles N) (ψ : (Fin N → Space) → ℝ) : Prop :=
  ContDiff ℝ (⊤ : ℕ∞) ψ ∧ HasCompactSupport ψ ∧ S.Allowed ψ ∧ ∫ x, ψ x ^ 2 = 1

noncomputable def kinetic {N : ℕ} (mass : Fin N → ℝ) (ψ : (Fin N → Space) → ℝ)
    (x : Fin N → Space) : ℝ :=
  ∑ i, ∑ k, fderiv ℝ ψ x (Pi.single i (EuclideanSpace.single k 1)) ^ 2 / (2 * mass i)

noncomputable def Particles.energy {N : ℕ} (S : Particles N) (ψ : (Fin N → Space) → ℝ) : ℝ :=
  ∫ x, (kinetic S.mass ψ x + S.potential x * ψ x ^ 2)

noncomputable def Particles.groundEnergy {N : ℕ} (S : Particles N) : ℝ :=
  sInf (S.energy '' {ψ | S.IsState ψ})

/-- The Pauli principle for electrons, of which the first `up` have spin up and the rest spin down. -/
def Pauli {N : ℕ} (up : ℕ) (ψ : (Fin N → Space) → ℝ) : Prop :=
  ∀ i j : Fin N, i ≠ j → (i.val < up ↔ j.val < up) → ∀ x, ψ (x ∘ Equiv.swap i j) = -ψ x

/-- The Coulomb energy of electrons at `x`, among nuclei given as (charge, position). -/
noncomputable def coulomb {N : ℕ} (nuclei : List (ℝ × Space)) (x : Fin N → Space) : ℝ :=
  ∑ i, ((∑ j ∈ Finset.Iio i, 1 / ‖x i - x j‖) - (nuclei.map fun n => n.1 / ‖x i - n.2‖).sum)

/-- The Coulomb repulsion of the nuclei, with each pair counted once. -/
noncomputable def nuclearRepulsion : List (ℝ × Space) → ℝ
  | [] => 0
  | n :: rest => (rest.map fun m => n.1 * m.1 / ‖n.2 - m.2‖).sum + nuclearRepulsion rest

/-- `N` electrons, `up` of them with spin up, among fixed nuclei. -/
noncomputable def molecule (N up : ℕ) (nuclei : List (ℝ × Space)) : Particles N where
  mass _ := 1
  potential x := coulomb nuclei x + nuclearRepulsion nuclei
  Allowed := Pauli up

/-- The same particles, with a further condition on their wave function. -/
def Particles.restrict {N : ℕ} (S : Particles N) (P : ((Fin N → Space) → ℝ) → Prop) : Particles N :=
  { S with Allowed := fun ψ => S.Allowed ψ ∧ P ψ }

/-- The same particles, with `V` added to their potential energy. -/
def Particles.perturb {N : ℕ} (S : Particles N) (V : (Fin N → Space) → ℝ) : Particles N :=
  { S with potential := fun x => S.potential x + V x }

/-- The energy levels, by the min-max principle. They are counted from 0, with multiplicity. -/
noncomputable def Particles.level {N : ℕ} (S : Particles N) (k : ℕ) : ℝ :=
  sInf {E | ∃ ψ : Fin (k + 1) → (Fin N → Space) → ℝ, ∀ c : Fin (k + 1) → ℝ, ∑ a, c a ^ 2 = 1 →
    S.IsState (∑ a, c a • ψ a) ∧ S.energy (∑ a, c a • ψ a) ≤ E}

noncomputable def mean {N : ℕ} (f ψ : (Fin N → Space) → ℝ) : ℝ :=
  ∫ x, f x * ψ x ^ 2

/-- The value of `A` in the ground state, or its least value if there are several: the lower limit of
`A ψ` as the energy of `ψ` tends to the lowest. -/
noncomputable def Particles.groundValue {N : ℕ} (S : Particles N) (A : ((Fin N → Space) → ℝ) → ℝ) : ℝ :=
  sSup {a | ∃ ε > 0, ∀ ψ, S.IsState ψ → S.energy ψ ≤ S.groundEnergy + ε → a ≤ A ψ}

/-- Moving point charges, among any fixed nuclei. Particles with the same label are identical and have
the same spin projection. They are bosons if that label is in `bosons`, and otherwise fermions. -/
noncomputable def moving (N : ℕ) (mass charge : Fin N → ℝ) (label : Fin N → ℕ) (bosons : List ℕ)
    (fixed : List (ℝ × Space)) : Particles N where
  mass := mass
  potential x := (∑ i, ((∑ j ∈ Finset.Iio i, charge i * charge j / ‖x i - x j‖) +
    (fixed.map fun n => charge i * n.1 / ‖x i - n.2‖).sum)) + nuclearRepulsion fixed
  Allowed ψ := ∀ i j, i ≠ j → label i = label j →
    ∀ x, ψ (x ∘ Equiv.swap i j) = if label i ∈ bosons then ψ x else -ψ x

noncomputable def nuclei : List (ℝ × Space) :=
  [(4, !₂[0, 0, -1.468]), (3, !₂[2.898, 0, 1.754]), (3, !₂[-2.898, 0, 1.754]),
   (1, !₂[2.465, 0, -2.326]), (1, !₂[-2.465, 0, -2.326])]

noncomputable def particles : Particles 13 :=
  moving 13
    (mass := ![1, 1, 1, 1, 1, 1, 1, 1, 1, 1, 1, 1, 1])
    (charge := ![-1, -1, -1, -1, -1, -1, -1, -1, -1, -1, -1, -1, 1])
    (label := ![0, 0, 0, 0, 0, 0, 1, 1, 1, 1, 1, 1, 2])
    (bosons := []) (fixed := nuclei)

noncomputable def quantity : ℝ :=
  (molecule 12 6 nuclei).groundEnergy - particles.groundEnergy

def Claim (bound : ℝ) : Prop :=
  bound ≤ quantity
```

No numerical facts are assumed, so `Facts` below is just `True`.

## Proof

Comments that start with `-->` or `/->` are Lean's own output: what is new in the first goal and its hypotheses before the next tactic, apart from very long entries. In them, … is a subterm that hasn't changed since that goal or hypothesis was last shown.

```lean
set_option maxHeartbeats 4000000
set_option maxRecDepth 20000
structure Cell where
  (l h F W s : ℚ)
def aa : ℚ := 1.47
def pp : ℚ := 0.333
def bb : ℚ := 0.153
def CC : ℚ := 0.2954
def KK : ℚ := 11.68
def ZZ : Fin 5 → ℚ := ![4,3,3,1,1]
def AA : Fin 5 → ℚ := ![4.3,3.67,3.67,1.35,1.35]
def PP : Fin 5 → ℚ := ![2.65,0.73,0.73,0.17,0.17]
def DD : Fin 5 → Fin 5 → ℚ := ![![0.0,4.333,4.333,2.61,2.61],![4.333,0.0,5.795,4.102,6.738],![4.333,5.795,0.0,6.738,4.102],![2.61,4.102,6.738,0.0,4.929],![2.61,6.738,4.102,4.929,0.0]]
def tab : List Cell := [⟨mkRat (0) 100000,mkRat (2000) 100000,mkRat (147100) 100000,mkRat (-1687800) 100000,mkRat (33299) 100000⟩,
 ⟨mkRat (2000) 100000,mkRat (2800) 100000,mkRat (138200) 100000,mkRat (-1018300) 100000,mkRat (33360) 100000⟩,
 ⟨mkRat (2800) 100000,mkRat (3600) 100000,mkRat (134700) 100000,mkRat (-647200) 100000,mkRat (33417) 100000⟩,
 ⟨mkRat (3600) 100000,mkRat (4400) 100000,mkRat (131300) 100000,mkRat (-412300) 100000,mkRat (33494) 100000⟩,
 ⟨mkRat (4400) 100000,mkRat (5200) … (the rest is mostly numbers)
def rows0 : List (Fin 5 → Cell) := [![⟨mkRat (0) 100000,mkRat (2000) 100000,mkRat (430100) 100000,mkRat (-1256600) 100000,mkRat (264999) 100000⟩,⟨mkRat (431300) 100000,mkRat (0) 100000,mkRat (5200) 100000,mkRat (69600) 100000,mkRat (437434) 100000⟩,⟨mkRat (431300) 100000,mkRat (0) 100000,mkRat (5200) 100000,mkRat (69600) 100000,mkRat (437434) 100000⟩,⟨mkRat (259000) 100000,mkRat (0) 100000,mkRat (300) 100000,mkRat (38700) 100000,mkRat (259557) 100000⟩,⟨mkRat (259000) 100000,mkRat (0) … (the rest is mostly numbers)
def rows1 : List (Fin 5 → Cell) := [![⟨mkRat (431300) 100000,mkRat (0) 100000,mkRat (63700) 100000,mkRat (92800) 100000,mkRat (506206) 100000⟩,⟨mkRat (0) 100000,mkRat (2000) 100000,mkRat (367100) 100000,mkRat (-2595800) 100000,mkRat (72999) 100000⟩,⟨mkRat (577500) 100000,mkRat (0) 100000,mkRat (2900) 100000,mkRat (52000) 100000,mkRat (582095) 100000⟩,⟨mkRat (408200) 100000,mkRat (0) 100000,mkRat (200) 100000,mkRat (24500) 100000,mkRat (408553) 100000⟩,⟨mkRat (671800) 100000,mkRat (0) … (the rest is mostly numbers)
def rows2 : List (Fin 5 → Cell) := [![⟨mkRat (431300) 100000,mkRat (0) 100000,mkRat (63700) 100000,mkRat (92800) 100000,mkRat (506206) 100000⟩,⟨mkRat (577500) 100000,mkRat (0) 100000,mkRat (2900) 100000,mkRat (52000) 100000,mkRat (582095) 100000⟩,⟨mkRat (0) 100000,mkRat (2000) 100000,mkRat (367100) 100000,mkRat (-2595800) 100000,mkRat (72999) 100000⟩,⟨mkRat (671800) 100000,mkRat (0) 100000,mkRat (100) 100000,mkRat (14900) 100000,mkRat (672015) 100000⟩,⟨mkRat (408200) 100000,mkRat (0) … (the rest is mostly numbers)
def rows3 : List (Fin 5 → Cell) := [![⟨mkRat (259000) 100000,mkRat (0) 100000,mkRat (129500) 100000,mkRat (154500) 100000,mkRat (370548) 100000⟩,⟨mkRat (408200) 100000,mkRat (0) 100000,mkRat (5800) 100000,mkRat (73500) 100000,mkRat (414676) 100000⟩,⟨mkRat (671800) 100000,mkRat (0) 100000,mkRat (2200) 100000,mkRat (44700) 100000,mkRat (675754) 100000⟩,⟨mkRat (0) 100000,mkRat (2000) 100000,mkRat (135100) 100000,mkRat (-558700) 100000,mkRat (16999) 100000⟩,⟨mkRat (490900) 100000,mkRat (0) … (the rest is mostly numbers)
def rows4 : List (Fin 5 → Cell) := [![⟨mkRat (259000) 100000,mkRat (0) 100000,mkRat (129500) 100000,mkRat (154500) 100000,mkRat (370548) 100000⟩,⟨mkRat (671800) 100000,mkRat (0) 100000,mkRat (2200) 100000,mkRat (44700) 100000,mkRat (675754) 100000⟩,⟨mkRat (408200) 100000,mkRat (0) 100000,mkRat (5800) 100000,mkRat (73500) 100000,mkRat (414676) 100000⟩,⟨mkRat (490900) 100000,mkRat (0) 100000,mkRat (100) 100000,mkRat (20400) 100000,mkRat (491194) 100000⟩,⟨mkRat (0) 100000,mkRat (2000) 100000,mkRat … (the rest is mostly numbers)
def rows := ![rows0,rows1,rows2,rows3,rows4]
noncomputable section
open Filter Topology
abbrev X (N : ℕ) := Fin N → Space
def sr (p r : ℝ) := √(r^2+p^2)
def qq (p r : ℝ) := 1/sr p r+p^2/(2*sr p r^3)
lemma sr2 (p r) : sr p r^2=r^2+p^2 := Real.sq_sqrt (by positivity)
lemma srge (p r) : r ≤ sr p r := Real.le_sqrt_of_sq_le (by nlinarith)
lemma srn (p r) : 0 ≤ sr p r := Real.sqrt_nonneg _
lemma srp {p : ℝ} (h : 0<p) (r) : 0<sr p r := by unfold sr; positivity
lemma sr0 {r : ℝ} (h : 0≤r) : sr 0 r=r := by simp [sr,h]
def LL (p : ℝ) (z : Space) (a : ℝ) (g : Space) := qq p ‖z‖*a^2+a*inner ℝ z g/sr p ‖z‖
variable {N : ℕ}
def ee (i : Fin N) (k : Fin 3) : X N := Pi.single i (EuclideanSpace.single k 1)
def GG (f : X N → ℝ) (i : Fin N) (x : X N) : Space := WithLp.toLp 2 fun k => fderiv ℝ f x (ee i k)
structure Test (f : X N → ℝ) : Prop where
  d : ContDiff ℝ (⊤:ℕ∞) f
  s : HasCompactSupport f
def HI (f : X N → ℝ) (a : ℝ) := Integrable f ∧ ∫ x, f x=a
section
variable {f g : X N → ℝ} {a b : ℝ}
lemma HI.add (h : HI f a) (k : HI g b) : HI (fun x => f x+g x) (a+b) := ⟨h.1.add k.1,by rw [integral_add h.1 k.1,h.2,k.2]⟩
lemma HI.sub (h : HI f a) (k : HI g b) : HI (fun x => f x-g x) (a-b) := ⟨h.1.sub k.1,by rw [integral_sub h.1 k.1,h.2,k.2]⟩
lemma HI.mul (h : HI f a) (b : ℝ) : HI (fun x => b*f x) (b*a) := ⟨h.1.const_mul b,by rw [integral_const_mul,h.2]⟩
lemma HI.sum {ι} (s : Finset ι) {f : ι → X N → ℝ} {a : ι → ℝ} (h : ∀ i∈s, HI (f i) (a i)) : HI (fun x => ∑ i∈s,f i x) (∑ i∈s,a i) := …  -- left out, as it's much like another proof
lemma HI.all {n} {f : Fin n → X N → ℝ} {a : Fin n → ℝ} (h : ∀ i, HI (f i) (a i)) : HI (fun x => ∑ i,f i x) (∑ i,a i) := HI.sum _ fun i _ => h i
lemma HI.le (h : HI f a) (k : HI g b) (l : ∀ᵐ x, f x≤g x) : a≤b := by
  rw [←h.2,←k.2]; exact integral_mono_ae h.1 k.1 l
lemma HI.eq (h : HI f a) (l : ∀ x, f x=g x) : HI g a := funext l ▸ h
lemma Test.int (h : Test f) (c : Continuous g) (z : ∀ x, f x=0 → g x=0) : Integrable g :=
  c.integrable_of_hasCompactSupport (h.s.mono fun x a b => a (z x b))
lemma Test.gc (h : Test f) (i) : Continuous (GG f i) := by
  have := h.d.continuous_fderiv (by simp)
  --> this : Continuous (fderiv ℝ f)
  unfold GG; /-> ⊢ Continuous fun x => WithLp.toLp 2 fun k => (fderiv ℝ f x) (ee i k) -/ fun_prop
def TT (f : X N → ℝ) (i : Fin N) := ∫ x, ‖GG f i x‖^2
lemma Test.t (h : Test f) (i) : HI (fun x => ‖GG f i x‖^2) (TT f i) := by
  refine ⟨((h.gc i).norm.pow 2).integrable_of_hasCompactSupport ((h.s.fderiv ℝ).mono fun x a b => a ?_),rfl⟩
  --> x : X N;  a : x ∈ Function.support ((fun x => ‖GG f i x‖) ^ 2);  b : fderiv ℝ f x = 0
  --> ⊢ ((fun x => ‖GG f i x‖) ^ 2) x = 0
  simp [GG,b,EuclideanSpace.norm_sq_eq]
lemma ibp (h : Test f) (d : ContDiff ℝ 1 g) (e : X N) : HI (fun x => fderiv ℝ g x e*f x^2+g x*(2*f x*fderiv ℝ f x e)) 0 := by
  have c := h.d.continuous
  --> c : Continuous f
  have c1 := h.d.continuous_fderiv (by simp)
  --> c1 : Continuous (fderiv ℝ f)
  have c2 := d.continuous
  --> c2 : Continuous g
  have c3 := d.continuous_fderiv (by simp)
  --> c3 : Continuous (fderiv ℝ g)
  have df := h.d.differentiable (by simp)
  --> df : Differentiable ℝ f
  have E (x) : fderiv ℝ (fun x => f x^2) x e=2*f x*fderiv ℝ f x e := by
    rw [((df x).hasFDerivAt.pow 2).fderiv]; /-> ⊢ ((2 • f x ^ (2 - 1)) • fderiv ℝ f x) e = 2 * f x * (fderiv ℝ f x) e -/ simp
  have A : Integrable fun x => fderiv ℝ g x e*f x^2 := h.int (by fun_prop) (by simp +contextual)
  have B : Integrable fun x => g x*(2*f x*fderiv ℝ f x e) := h.int (by fun_prop) (by simp +contextual)
  have := integral_mul_fderiv_eq_neg_fderiv_mul_of_integrable A (by simpa only [E] using B) (h.int (by fun_prop) (by simp +contextual)) (fun x _ => d.differentiable (by simp) x) (fun x _ => (df x).pow 2)
  --> this : ∫ (x : X N), g x * (fderiv ℝ (fun x => f x ^ 2) x) e = -∫ (x : X N), (fderiv ℝ g x) e * f x ^ 2
  simp only [E] at this
  --> this : ∫ (x : X N), g x * (2 * f x * (fderiv ℝ f x) e) = -∫ (x : X N), (fderiv ℝ g x) e * f x ^ 2
  exact ⟨A.add B,by rw [integral_add A B,this]; /-> ⊢ (∫ (a : X N), (fderiv ℝ g a) e * f a ^ 2) + -∫ (x : X N), (fderiv ℝ g x) e * f x ^ 2 = 0 -/ ring⟩
structure Cen (i : Fin N) (z : X N → Space) : Prop where
  d : ContDiff ℝ 1 z
  l : ∀ x k (t : ℝ), z (x+t • ee i k)=z x+t • EuclideanSpace.single k 1
  n : ∀ᵐ x, 0<‖z x‖
lemma cen1 (i : Fin N) (c : Space) : Cen i fun x => x i-c := by
  refine ⟨by fun_prop,by intros; simp [ee]; abel,?_⟩
  --> ⊢ ∀ᵐ (x : X N), 0 < ‖x i - c‖
  simp only [norm_pos_iff,sub_ne_zero]
  --> ⊢ ∀ᵐ (x : X N), x i ≠ c
  exact Measure.ae_eval_ne (fun _ : Fin N => (volume : Measure Space)) i c
lemma cen2 {i j : Fin N} (h : j≠i) : Cen i fun x => x i-x j := by
  refine ⟨by fun_prop,by intros; simp [ee,h]; abel,?_⟩
  --> ⊢ ∀ᵐ (x : X N), 0 < ‖x i - x j‖
  let L : X N →ₗ[ℝ] Space := LinearMap.proj (R:=ℝ) (φ:=fun _ : Fin N => Space) i-LinearMap.proj (R:=ℝ) (φ:=fun _ : Fin N => Space) j
  have := Measure.addHaar_submodule volume L.ker (fun k => by
    --> k : L.ker = ⊤  ⊢ False
    have : ee i 0∈L.ker := by simp [k]
    simp [L,ee,h] at this)
  --> this : volume ↑L.ker = 0
  filter_upwards [measure_eq_zero_iff_ae_notMem.1 this] with x hx
  --> x : X N;  hx : x ∉ ↑L.ker
  simpa [L] using hx
variable {i : Fin N} {z : X N → Space}
lemma Lpos (h : Test f) (c : Cen i z) {p : ℝ} (hp : 0<p) : HI (fun x => LL p (z x) (f x) (GG f i x)) 0 := by
  have d (k : Fin 3) : ContDiff ℝ 1 fun x => z x k/sr p ‖z x‖ :=
    (contDiff_euclidean.1 c.d k).div (((c.d.norm_sq ℝ).add contDiff_const).sqrt fun x => by positivity) fun x => (srp hp _).ne'
  have E (k x) : fderiv ℝ (fun x => z x k/sr p ‖z x‖) x (ee i k)=1/sr p ‖z x‖-z x k^2/sr p ‖z x‖^3 := by
    rw [←((d k).differentiable (by simp) x).lineDeriv_eq_fderiv,lineDeriv]
    --> ⊢ deriv (fun t => (z (x + t • ee i k)).ofLp k / sr p ‖z (x + t • ee i k)‖) 0 = …
    simp only [c.l]
    --> ⊢ deriv (fun t => (z x + t • EuclideanSpace.single k 1).ofLp k / sr p ‖z x + t • EuclideanSpace.single k 1‖) 0 = …
    have a := ((hasDerivAt_id' (0:ℝ)).smul_const (EuclideanSpace.single k (1:ℝ))).const_add (z x)
    --> a : HasDerivAt (fun x_1 => z x + x_1 • EuclideanSpace.single k 1) (1 • EuclideanSpace.single k 1) 0
    have b := (((hasDerivAt_id' (0:ℝ)).const_add (z x k)).fun_div ((a.norm_sq.add_const (p^2)).sqrt (by positivity)) (by positivity)).deriv
    --> b : deriv (fun y => ((z x).ofLp k + y) / √(‖z x + y • EuclideanSpace.single k 1‖ ^ 2 + p ^ 2)) 0 = (1 * √(‖z x + 0 • EuclideanSpace.single k 1‖ ^ 2 + p ^ 2) - ((z x).ofLp k + 0) * (2 * inner ℝ (z x + 0 • EuclideanSpace.single k 1) (1 • EuclideanSpace.single k 1) / (2 * √(‖z x + 0 • EuclideanSpace.single k 1‖ ^ 2 + p ^ 2)))) / √(‖z x + 0 • EuclideanSpace.single k 1‖ ^ 2 + p ^ 2) ^ 2
    simp [EuclideanSpace.inner_single_right] at b
    --> b : … = (√(‖z x‖ ^ 2 + p ^ 2) - (z x).ofLp k * (2 * (z x).ofLp k / (2 * √(‖z x‖ ^ 2 + p ^ 2)))) / √(‖z x‖ ^ 2 + p ^ 2) ^ 2
    simp [sr]
    --> ⊢ deriv (fun t => ((z x).ofLp k + t) / √(… ^ 2 + p ^ 2)) 0 = (√(‖z x‖ ^ 2 + p ^ 2))⁻¹ - (z x).ofLp k ^ 2 / √(‖z x‖ ^ 2 + p ^ 2) ^ 3
    rw [b]; /-> ⊢ (√(‖z x‖ ^ 2 + p ^ 2) - (z x).ofLp k * (2 * (z x).ofLp k / (2 * √(‖z x‖ ^ 2 + p ^ 2)))) / √(‖z x‖ ^ 2 + p ^ 2) ^ 2 = … -/ field_simp
  have := (HI.all fun k => ibp h (d k) (ee i k)).mul (1/2)
  --> this : HI (fun x => 1 / 2 * ∑ i_1, ((fderiv ℝ (fun x => (z x).ofLp i_1 / sr p ‖z x‖) x) (ee i i_1) * f x ^ 2 + (z x).ofLp i_1 / sr p ‖z x‖ * (2 * f x * (fderiv ℝ f x) (ee i i_1)))) (1 / 2 * ∑ i, 0)
  simp only [E,Finset.sum_const_zero,mul_zero] at this
  --> this : HI (fun x => 1 / 2 * ∑ x_1, ((1 / sr p ‖z x‖ - (z x).ofLp x_1 ^ 2 / sr p ‖z x‖ ^ 3) * f x ^ 2 + (z x).ofLp x_1 / sr p ‖z x‖ * (2 * f x * (fderiv ℝ f x) (ee i x_1)))) 0
  refine this.eq fun x => ?_
  --> x : X N
  --> ⊢ 1 / 2 * ∑ x_1, ((1 / sr p ‖z x‖ - (z x).ofLp x_1 ^ 2 / sr p ‖z x‖ ^ 3) * f x ^ 2 + (z x).ofLp x_1 / sr p ‖z x‖ * (2 * f x * (fderiv ℝ f x) (ee i x_1))) = LL p (z x) (f x) (GG f i x)
  have s := srp hp ‖z x‖
  --> s : 0 < sr p ‖z x‖
  have e : p^2=sr p ‖z x‖^2-∑ k,z x k^2 := by rw [sr2,EuclideanSpace.norm_sq_eq]; /-> ⊢ p ^ 2 = ∑ i, ‖(z x).ofLp i‖ ^ 2 + p ^ 2 - ∑ k, (z x).ofLp k ^ 2 -/ simp
  simp [LL,qq,e,PiLp.inner_apply,GG,Fin.sum_univ_three]
  field_simp; ring
lemma cross (p a : ℝ) (z g : Space) : |a*inner ℝ z g/sr p ‖z‖|≤|a| *‖g‖ := by
  rw [abs_div,abs_mul,abs_of_nonneg (srn _ _)]
  --> ⊢ |a| * |inner ℝ z g| / sr p ‖z‖ ≤ |a| * ‖g‖
  apply div_le_of_le_mul₀ (srn _ _) (by positivity)
  --> ⊢ |a| * |inner ℝ z g| ≤ |a| * ‖g‖ * sr p ‖z‖
  rw [mul_assoc]; gcongr
  --> ⊢ |inner ℝ z g| ≤ ‖g‖ * sr p ‖z‖
  nlinarith [abs_real_inner_le_norm z g,srge p ‖z‖,norm_nonneg g]
lemma qn (p r) : 0≤qq p r := by unfold qq sr; /-> ⊢ 0 ≤ 1 / √(r ^ 2 + p ^ 2) + p ^ 2 / (2 * √(r ^ 2 + p ^ 2) ^ 3) -/ positivity
lemma qle (p : ℝ) {r : ℝ} (h : 0<r) : qq p r≤1/r := by
  have s := h.trans_le (srge p r)
  --> s : 0 < sr p r
  rw [qq,show p^2=sr p r^2-r^2 by rw [sr2]; /-> ⊢ p ^ 2 = r ^ 2 + p ^ 2 - r ^ 2 -/ ring]
  --> ⊢ 1 / sr p r + (sr p r ^ 2 - r ^ 2) / (2 * sr p r ^ 3) ≤ 1 / r
  field_simp
  --> ⊢ r * (sr p r ^ 2 * 2 + (sr p r ^ 2 - r ^ 2)) ≤ sr p r ^ 3 * 2
  nlinarith [show 0≤(sr p r-r)^2*(2*sr p r+r) by positivity]
lemma Lzero (h : Test f) (c : Cen i z) : Integrable (fun x => f x^2/‖z x‖) ∧ HI (fun x => LL 0 (z x) (f x) (GG f i x)) 0 := by
  have c0 := h.d.continuous
  --> c0 : Continuous f
  have c1 := h.gc i
  --> c1 : Continuous (GG f i)
  have c2 := c.d.continuous
  --> c2 : Continuous z
  obtain ⟨p,-,hp,t⟩ := exists_seq_strictAnti_tendsto (0:ℝ)
  --> p : ℕ → ℝ;  hp : ∀ (n : ℕ), 0 < p n;  t : Tendsto p atTop (𝓝 0)
  let A := fun p x => qq p ‖z x‖*f x^2
  let B := fun p x => f x*inner ℝ (z x) (GG f i x)/sr p ‖z x‖
  have I : Integrable fun x => |f x| *‖GG f i x‖ := h.int (by fun_prop) (by simp +contextual)
  have IB (p) : Integrable (B p) := I.mono' (Measurable.aestronglyMeasurable (by unfold B sr; fun_prop)) (.of_forall fun x => cross ..)
  have L := fun n => Lpos h c (hp n)
  --> L : ∀ (n : ℕ), HI (fun x => LL (p n) (z x) (f x) (GG f i x)) 0
  have IA (n) : Integrable (A (p n)) := ((L n).1.sub (IB (p n))).congr (.of_forall fun x => by simp [LL,A,B])
  have An (p x) : 0≤A p x := mul_nonneg (qn ..) (sq_nonneg _)
  have A0 (x) : A 0 x=1/‖z x‖*f x^2 := by simp [A,qq,sr0]
  have I0 : Integrable (A 0) := by
    refine ⟨Measurable.aestronglyMeasurable (by unfold A qq sr; fun_prop),?_⟩
    --> ⊢ HasFiniteIntegral (A 0) volume
    have e : ∀ᵐ x, ‖A 0 x‖ₑ=liminf (fun n => ‖A (p n) x‖ₑ) atTop := by
      filter_upwards [c.n] with x hx
      --> x : X N;  hx : 0 < ‖z x‖
      have : ContinuousAt (fun p => A p x) 0 := by unfold A qq sr; /-> ⊢ ContinuousAt (fun p => (1 / √(‖z x‖ ^ 2 + p ^ 2) + p ^ 2 / (2 * √(‖z x‖ ^ 2 + p ^ 2) ^ 3)) * f x ^ 2) 0 -/ fun_prop (disch:=positivity)
      exact (this.tendsto.comp t).enorm.liminf_eq.symm
    rw [HasFiniteIntegral,lintegral_congr_ae e]
    --> ⊢ ∫⁻ (a : X N), liminf (fun n => ‖A (p n) a‖ₑ) atTop < ⊤
    refine (lintegral_liminf_le' fun n => (IA n).1.enorm).trans_lt (lt_of_le_of_lt (liminf_le_of_frequently_le' (.of_forall fun n => ?_)) (ENNReal.ofReal_lt_top (r:=0+∫ x,|f x| *‖GG f i x‖)))
    --> n : ℕ  ⊢ ∫⁻ (a : X N), ‖A (p n) a‖ₑ ≤ ENNReal.ofReal (0 + ∫ (x : X N), |f x| * ‖GG f i x‖)
    rw [←ofReal_integral_norm_eq_lintegral_enorm (IA n)]
    --> ⊢ ENNReal.ofReal (∫ (x : X N), ‖A (p n) x‖) ≤ ENNReal.ofReal (0 + ∫ (x : X N), |f x| * ‖GG f i x‖)
    refine ENNReal.ofReal_le_ofReal (HI.le ⟨(IA n).norm,rfl⟩ ((L n).add ⟨I,rfl⟩) (.of_forall fun x => ?_))
    --> x : X N  ⊢ ‖A (p n) x‖ ≤ LL (p n) (z x) (f x) (GG f i x) + |f x| * ‖GG f i x‖
    rw [Real.norm_of_nonneg (An ..)]; unfold A LL
    --> ⊢ qq (p n) ‖z x‖ * f x ^ 2 ≤ qq (p n) ‖z x‖ * f x ^ 2 + f x * inner ℝ (z x) (GG f i x) / sr (p n) ‖z x‖ + |f x| * ‖GG f i x‖
    linarith [(abs_le.1 (cross (p n) (f x) (z x) (GG f i x))).1]
  refine ⟨I0.congr (.of_forall fun x => by rw [A0]; ring),I0.add (IB 0),?_⟩
  --> ⊢ ∫ (x : X N), (fun x => LL 0 (z x) (f x) (GG f i x)) x = 0
  refine tendsto_nhds_unique (tendsto_integral_of_dominated_convergence _ (fun n => (L n).1.1) (I0.add I) (fun n => ?_) ?_) (tendsto_const_nhds.congr fun n => (L n).2.symm)
  --> n : ℕ  ⊢ ∀ᵐ (a : X N), ‖LL (p n) (z a) (f a) (GG f i a)‖ ≤ (A 0 + fun x => |f x| * ‖GG f i x‖) a
  · filter_upwards [c.n] with x hx
    --> x : X N;  hx : 0 < ‖z x‖  ⊢ ‖LL (p n) (z x) (f x) (GG f i x)‖ ≤ (A 0 + fun x => |f x| * ‖GG f i x‖) x
    refine (abs_add_le _ _).trans (add_le_add ?_ (cross ..))
    --> ⊢ |qq (p n) ‖z x‖ * f x ^ 2| ≤ A 0 x
    rw [abs_of_nonneg (An (p n) x),A0]
    --> ⊢ A (p n) x ≤ 1 / ‖z x‖ * f x ^ 2
    exact mul_le_mul_of_nonneg_right (qle _ hx) (sq_nonneg _)
  --> ⊢ ∀ᵐ (a : X N), Tendsto (fun n => LL (p n) (z a) (f a) (GG f i a)) atTop (𝓝 (LL 0 (z a) (f a) (GG f i a)))
  · filter_upwards [c.n] with x hx
    --> x : X N;  hx : 0 < ‖z x‖
    --> ⊢ Tendsto (fun n => LL (p n) (z x) (f x) (GG f i x)) atTop (𝓝 (LL 0 (z x) (f x) (GG f i x)))
    have : ContinuousAt (fun p => LL p (z x) (f x) (GG f i x)) 0 := by unfold LL qq sr; /-> ⊢ ContinuousAt (fun p => (1 / √(‖z x‖ ^ 2 + p ^ 2) + p ^ 2 / (2 * √(‖z x‖ ^ 2 + p ^ 2) ^ 3)) * f x ^ 2 + f x * inner ℝ (z x) (GG f i x) / √(‖z x‖ ^ 2 + p ^ 2)) 0 -/ fun_prop (disch:=positivity)
    exact this.tendsto.comp t
def UU (f : X N → ℝ) (z : X N → Space) := ∫ x,f x^2/‖z x‖
lemma Un (f : X N → ℝ) (z) : 0≤UU f z := integral_nonneg fun x => by positivity
lemma Test.u (h : Test f) (c : Cen i z) : HI (fun x => f x^2/‖z x‖) (UU f z) := ⟨(Lzero h c).1,rfl⟩
lemma Test.n (h : Test f) (n : ∫ x,f x^2=1) : HI (fun x => f x^2) 1 := ⟨h.int (h.d.continuous.pow 2) (by simp),n⟩
lemma hyd (h : Test f) (n : ∫ x,f x^2=1) (c : Cen i z) {t : ℝ} (ht : 0<t) (k : TT f i≤t^2) : UU f z≤t := by
  have := ((h.u c).mul (2*t)).le ((((Lzero h c).2.mul (2*t)).add (h.t i)).add ((h.n n).mul (t^2))) (.of_forall fun x => by
    --> x : X N
    --> ⊢ 2 * t * (f x ^ 2 / ‖z x‖) ≤ 2 * t * LL 0 (z x) (f x) (GG f i x) + ‖GG f i x‖ ^ 2 + t ^ 2 * f x ^ 2
    have a := mul_le_mul_of_nonneg_left (abs_le.1 (cross 0 (f x) (z x) (GG f i x))).1 ht.le
    --> a : t * -(|f x| * ‖GG f i x‖) ≤ t * (f x * inner ℝ (z x) (GG f i x) / sr 0 ‖z x‖)
    have e : qq 0 ‖z x‖*f x^2=f x^2/‖z x‖ := by simp [qq,sr0]; /-> ⊢ ‖z x‖⁻¹ * f x ^ 2 = f x ^ 2 / ‖z x‖ -/ ring
    rw [LL,e,←sq_abs (f x)]
    --> ⊢ 2 * t * (|f x| ^ 2 / ‖z x‖) ≤ 2 * t * (|f x| ^ 2 / ‖z x‖ + f x * inner ℝ (z x) (GG f i x) / sr 0 ‖z x‖) + ‖GG f i x‖ ^ 2 + t ^ 2 * |f x| ^ 2
    nlinarith [sq_nonneg (t*|f x|-‖GG f i x‖)])
  --> this : 2 * t * UU f z ≤ 2 * t * 0 + TT f i + t ^ 2 * 1
  nlinarith
def ff (a p r : ℝ) := a*(1-r/sr p r)
def ww (Z a p r : ℝ) := (Z-a)/r+a*qq p r
def vv (a p : ℝ) (z : Space) := (ff a p ‖z‖/‖z‖) • z
lemma barta {m} (h : Test f) {z : Fin m → X N → Space} (c : ∀ j,Cen i (z j)) (Z a p : Fin m → ℝ) (hp : ∀ j,0<p j) {V : X N → ℝ} (I : HI (fun x => V x*f x^2) b)
 (l : ∀ᵐ x, (∀ j,0<‖z j x‖) → ‖∑ j,vv (a j) (p j) (z j x)‖^2/2+∑ j,ww (Z j) (a j) (p j) ‖z j x‖≤V x) : ∑ j,Z j*UU f (z j)≤1/2*TT f i+b := by
  have := (HI.all fun j => ((h.u (c j)).mul (Z j)).sub (((Lzero h (c j)).2.sub (Lpos h (c j) (hp j))).mul (a j))).le (((h.t i).mul (1/2)).add I) (by
    --> ⊢ ∀ᵐ (x : X N), ∑ i_1, (Z i_1 * (f x ^ 2 / ‖z i_1 x‖) - a i_1 * (LL 0 (z i_1 x) (f x) (GG f i x) - LL (p i_1) (z i_1 x) (f x) (GG f i x))) ≤ 1 / 2 * ‖GG f i x‖ ^ 2 + V x * f x ^ 2
    filter_upwards [l,ae_all_iff.2 fun j => (c j).n] with x l n
    --> x : X N
    --> l : (∀ (j : Fin m), 0 < ‖z j x‖) → ‖∑ j, vv (a j) (p j) (z j x)‖ ^ 2 / 2 + ∑ j, ww (Z j) (a j) (p j) ‖z j x‖ ≤ V x
    --> n : ∀ (i : Fin m), 0 < ‖z i x‖
    have e (j) : Z j*(f x^2/‖z j x‖)-a j*(LL 0 (z j x) (f x) (GG f i x)-LL (p j) (z j x) (f x) (GG f i x))=f x^2*ww (Z j) (a j) (p j) ‖z j x‖-f x*inner ℝ (vv (a j) (p j) (z j x)) (GG f i x) := by
      have := n j
      --> this : 0 < ‖z j x‖
      have := this.trans_le (srge (p j) _)
      --> this : 0 < sr (p j) ‖z j x‖
      simp only [LL,ww,vv,ff,real_inner_smul_left,qq,sr0 (norm_nonneg _)]
      field_simp; ring
    simp only [e]
    --> ⊢ ∑ x_1, (f x ^ 2 * ww (Z x_1) (a x_1) (p x_1) ‖z x_1 x‖ - f x * inner ℝ (vv (a x_1) (p x_1) (z x_1 x)) (GG f i x)) ≤ …
    rw [Finset.sum_sub_distrib,←Finset.mul_sum,←Finset.mul_sum,←sum_inner]
    --> ⊢ f x ^ 2 * ∑ i, ww (Z i) (a i) (p i) ‖z i x‖ - f x * inner ℝ (∑ i, vv (a i) (p i) (z i x)) (GG f i x) ≤ …
    have l := mul_le_mul_of_nonneg_right (l n) (sq_nonneg (f x))
    --> l : (‖∑ j, vv (a j) (p j) (z j x)‖ ^ 2 / 2 + ∑ j, ww (Z j) (a j) (p j) ‖z j x‖) * f x ^ 2 ≤ V x * f x ^ 2
    generalize ∑ j,vv (a j) (p j) (z j x)=v at *
    --> v : Space;  l✝ : (∀ (j : Fin m), 0 < ‖z j x‖) → ‖v‖ ^ 2 / 2 + ∑ j, ww (Z j) (a j) (p j) ‖z j x‖ ≤ V x
    --> l : (‖v‖ ^ 2 / 2 + ∑ j, ww (Z j) (a j) (p j) ‖z j x‖) * f x ^ 2 ≤ V x * f x ^ 2
    --> ⊢ … - f x * inner ℝ v (GG f i x) ≤ …
    have s := sq_nonneg ‖f x • v+GG f i x‖
    --> s : 0 ≤ ‖f x • v + GG f i x‖ ^ 2
    rw [norm_add_sq_real,norm_smul,mul_pow,real_inner_smul_left,Real.norm_eq_abs,sq_abs] at s
    --> s : 0 ≤ f x ^ 2 * ‖v‖ ^ 2 + 2 * (f x * inner ℝ v (GG f i x)) + ‖GG f i x‖ ^ 2
    linarith)
  --> this : ∑ i, (Z i * UU f (z i) - a i * (0 - 0)) ≤ 1 / 2 * TT f i + b
  simpa using this
end
def Cell.ok (c : Cell) (Z a p : ℚ) : Prop := 0≤Z ∧ Z≤a ∧ 0≤c.l ∧ 0<c.s ∧ c.s^2≤c.l^2+p^2 ∧ c.l^2+p^2≤(c.s+1/50000)^2 ∧ a*(1-c.l/(c.s+1/50000))≤c.F ∧ ((0<c.l ∧ Z/c.l≤c.W) ∨ (0<c.h ∧ (Z-a)/c.h+a*(1/c.s+p^2/(2*c.s^3))≤c.W))
deriving Decidable
def Cell.has (c : Cell) (r : ℝ) := c.l≤r ∧ ((0:ℝ)<c.h → r≤c.h)
lemma cell {c : Cell} {Z a p : ℚ} (o : c.ok Z a p) {r : ℝ} (hr : 0<r) (m : c.has r) : 0≤ff a p r ∧ ff a p r≤c.F ∧ ww Z a p r≤c.W := by
  unfold Cell.ok at o
  --> o : 0 ≤ Z ∧ Z ≤ a ∧ 0 ≤ c.l ∧ 0 < c.s ∧ c.s ^ 2 ≤ c.l ^ 2 + p ^ 2 ∧ c.l ^ 2 + p ^ 2 ≤ (c.s + 1 / 50000) ^ 2 ∧ a * (1 - c.l / (c.s + 1 / 50000)) ≤ c.F ∧ (0 < c.l ∧ Z / c.l ≤ c.W ∨ 0 < c.h ∧ (Z - a) / c.h + a * (1 / c.s + p ^ 2 / (2 * c.s ^ 3)) ≤ c.W)
  simp only [←Rat.cast_le (K:=ℝ),←Rat.cast_lt (K:=ℝ)] at o
  --> o : ↑0 ≤ ↑Z ∧ ↑Z ≤ ↑a ∧ ↑0 ≤ ↑c.l ∧ ↑0 < ↑c.s ∧ ↑(c.s ^ 2) ≤ ↑(c.l ^ 2 + p ^ 2) ∧ ↑(c.l ^ 2 + p ^ 2) ≤ ↑((c.s + 1 / 50000) ^ 2) ∧ ↑(a * (1 - c.l / (c.s + 1 / 50000))) ≤ ↑c.F ∧ (↑0 < ↑c.l ∧ ↑(Z / c.l) ≤ ↑c.W ∨ ↑0 < ↑c.h ∧ ↑((Z - a) / c.h + …) ≤ ↑c.W)
  push_cast at o
  --> o : 0 ≤ ↑Z ∧ ↑Z ≤ ↑a ∧ 0 ≤ ↑c.l ∧ 0 < ↑c.s ∧ ↑c.s ^ 2 ≤ ↑c.l ^ 2 + ↑p ^ 2 ∧ ↑c.l ^ 2 + ↑p ^ 2 ≤ (↑c.s + 1 / 50000) ^ 2 ∧ ↑a * (1 - ↑c.l / (↑c.s + 1 / 50000)) ≤ ↑c.F ∧ (0 < ↑c.l ∧ ↑Z / ↑c.l ≤ ↑c.W ∨ 0 < ↑c.h ∧ (↑Z - ↑a) / ↑c.h + ↑a * (1 / ↑c.s + ↑p ^ 2 / (2 * ↑c.s ^ 3)) ≤ ↑c.W)
  obtain ⟨z,za,l,s,s1,s2,F,W⟩ := o
  --> z : 0 ≤ ↑Z;  za : ↑Z ≤ ↑a;  l : 0 ≤ ↑c.l;  s : 0 < ↑c.s;  s1 : ↑c.s ^ 2 ≤ ↑c.l ^ 2 + ↑p ^ 2
  --> s2 : ↑c.l ^ 2 + ↑p ^ 2 ≤ (↑c.s + 1 / 50000) ^ 2;  F : ↑a * (1 - ↑c.l / (↑c.s + 1 / 50000)) ≤ ↑c.F
  --> W : 0 < ↑c.l ∧ ↑Z / ↑c.l ≤ ↑c.W ∨ 0 < ↑c.h ∧ (↑Z - ↑a) / ↑c.h + ↑a * (1 / ↑c.s + ↑p ^ 2 / (2 * ↑c.s ^ 3)) ≤ ↑c.W
  obtain ⟨m,m'⟩ := m
  --> m : ↑c.l ≤ r;  m' : 0 < ↑c.h → r ≤ ↑c.h
  have a0 := z.trans za
  --> a0 : 0 ≤ ↑a
  have S := hr.trans_le (srge p r)
  --> S : 0 < sr (↑p) r
  have lr : (c.l:ℝ)^2≤r^2 := by gcongr
  have ss : c.s≤ sr p r := Real.le_sqrt_of_sq_le (by linarith)
  refine ⟨mul_nonneg a0 (sub_nonneg.2 ((div_le_one S).2 (srge ..))),le_trans ?_ F,?_⟩
  --> ⊢ ff (↑a) (↑p) r ≤ ↑a * (1 - ↑c.l / (↑c.s + 1 / 50000))
  · refine mul_le_mul_of_nonneg_left (sub_le_sub_left ?_ _) a0
    --> ⊢ ↑c.l / (↑c.s + 1 / 50000) ≤ r / sr (↑p) r
    rw [div_le_div_iff₀ (by positivity) S]
    --> ⊢ ↑c.l * sr (↑p) r ≤ r * (↑c.s + 1 / 50000)
    apply le_of_sq_le_sq _ (by positivity)
    --> ⊢ (↑c.l * sr (↑p) r) ^ 2 ≤ (r * (↑c.s + 1 / 50000)) ^ 2
    rw [mul_pow,mul_pow,sr2]
    --> ⊢ ↑c.l ^ 2 * (r ^ 2 + ↑p ^ 2) ≤ r ^ 2 * (↑c.s + 1 / 50000) ^ 2
    nlinarith [mul_le_mul_of_nonneg_left s2 (sq_nonneg r),mul_le_mul_of_nonneg_left lr (sq_nonneg (p:ℝ))]
  --> ⊢ ww (↑Z) (↑a) (↑p) r ≤ ↑c.W
  · rcases W with ⟨u,W⟩|⟨u,W⟩ <;> refine le_trans ?_ W
    --> u : 0 < ↑c.l;  W : ↑Z / ↑c.l ≤ ↑c.W  ⊢ ww (↑Z) (↑a) (↑p) r ≤ ↑Z / ↑c.l
    · calc _ ≤ (Z-a)/r+a*(1/r) := by unfold ww; /-> ⊢ (↑Z - ↑a) / r + ↑a * qq (↑p) r ≤ (↑Z - ↑a) / r + ↑a * (1 / r) -/ grw [qle p hr]
        _ = Z/r := by ring
        _ ≤ _ := by gcongr
    --> u : 0 < ↑c.h;  W : (↑Z - ↑a) / ↑c.h + ↑a * (1 / ↑c.s + ↑p ^ 2 / (2 * ↑c.s ^ 3)) ≤ ↑c.W
    --> ⊢ ww (↑Z) (↑a) (↑p) r ≤ (↑Z - ↑a) / ↑c.h + ↑a * (1 / ↑c.s + ↑p ^ 2 / (2 * ↑c.s ^ 3))
    · apply add_le_add
      --> ⊢ (↑Z - ↑a) / r ≤ (↑Z - ↑a) / ↑c.h
      · rw [div_le_div_iff₀ hr u]; /-> ⊢ (↑Z - ↑a) * ↑c.h ≤ (↑Z - ↑a) * r -/ nlinarith [m' u]
      --> ⊢ ↑a * qq (↑p) r ≤ ↑a * (1 / ↑c.s + ↑p ^ 2 / (2 * ↑c.s ^ 3))
      · unfold qq; /-> ⊢ ↑a * (1 / sr (↑p) r + ↑p ^ 2 / (2 * sr (↑p) r ^ 3)) ≤ ↑a * (1 / ↑c.s + ↑p ^ 2 / (2 * ↑c.s ^ 3)) -/ gcongr
lemma vn {a p : ℝ} {z : Space} (h : 0<‖z‖) (k : 0≤ff a p ‖z‖) : ‖vv a p z‖=ff a p ‖z‖ := by
  rw [vv,norm_smul,Real.norm_of_nonneg (by positivity)]; /-> ⊢ ff a p ‖z‖ / ‖z‖ * ‖z‖ = ff a p ‖z‖ -/ field_simp
def cov : ℚ → List Cell → Bool
 | _,[] => false
 | a,c::t => decide (c.l≤a) && (decide (c.h=0) || cov c.h t)
lemma cover (L : List Cell) (a : ℚ) (h : cov a L=true) (r : ℝ) (k : a≤r) : ∃ c∈L,c.has r := by
  induction L generalizing a with
  --> h : cov a [] = true  ⊢ ∃ c ∈ [], c.has r
  | nil => simp [cov] at h
  | cons c t ih =>
    --> c : Cell;  t : List Cell;  ih : ∀ (a : ℚ), cov a t = true → ↑a ≤ r → ∃ c ∈ t, c.has r
    --> h : cov a (c :: t) = true  ⊢ ∃ c_1 ∈ c :: t, c_1.has r
    simp [cov] at h
    --> h : c.l ≤ a ∧ (c.h = 0 ∨ cov c.h t = true)
    have l : c.l≤r := le_trans (mod_cast h.1) k
    rcases h.2 with h|h
    --> h : c.h = 0
    · exact ⟨c,by simp,l,by simp [h]⟩
    --> h : cov c.h t = true
    rcases le_total r c.h with u|u
    --> u : r ≤ ↑c.h
    · exact ⟨c,by simp,l,fun _ => u⟩
    --> u : ↑c.h ≤ r
    obtain ⟨d,a,b⟩ := ih _ h u
    --> k : ↑a✝ ≤ r;  h✝ : c.l ≤ a✝ ∧ (c.h = 0 ∨ cov c.h t = true);  d : Cell;  a : d ∈ t;  b : d.has r
    exact ⟨d,by simp [a],b⟩
def RR : Fin 5 → Space := ![!₂[0,0,-1.468],!₂[2.898,0,1.754],!₂[-2.898,0,1.754],!₂[2.465,0,-2.326],!₂[-2.465,0,-2.326]]
lemma dd (i j) : DD i j≤‖RR i-RR j‖ := by
  apply le_of_sq_le_sq _ (norm_nonneg _)
  --> ⊢ ↑(DD i j) ^ 2 ≤ ‖RR i - RR j‖ ^ 2
  rw [EuclideanSpace.norm_sq_eq,Fin.sum_univ_three]
  --> ⊢ ↑(DD i j) ^ 2 ≤ ‖(RR i - RR j).ofLp 0‖ ^ 2 + ‖(RR i - RR j).ofLp 1‖ ^ 2 + ‖(RR i - RR j).ofLp 2‖ ^ 2
  fin_cases i <;> fin_cases j <;> simp [DD,RR] <;> norm_num
lemma rok : ∀ i, cov 0 ((rows i).map (· i))=true ∧ ∀ c∈rows i, (∑ j,(c j).F)^2/2+∑ j,(c j).W≤KK := by decide +kernel
def rgood (i j : Fin 5) (c : Fin 5 → Cell) : Prop := (c j).ok (ZZ j) (AA j) (PP j) ∧ (j=i ∨ (c j).h=0 ∧ ((c j).l≤(c i).l ∨ 0<(c i).h ∧ (c j).l+(c i).h≤DD i j))
deriving Decidable
lemma rok2 : ∀ i j,(rows i).all (fun c => decide (rgood i j c))=true := by decide +kernel
lemma nucpt (x : Space) (n : ∀ j,0<‖x-RR j‖) : ‖∑ j,vv (AA j) (PP j) (x-RR j)‖^2/2+∑ j,ww (ZZ j) (AA j) (PP j) ‖x-RR j‖≤KK := by
  obtain ⟨i,hi⟩ := Finite.exists_min fun j => ‖x-RR j‖
  --> i : Fin 5;  hi : ∀ (x_1 : Fin 5), ‖x - RR i‖ ≤ ‖x - RR x_1‖
  obtain ⟨_,hc,m⟩ := cover _ 0 (rok i).1 ‖x-RR i‖ (by simp)
  --> w✝ : Cell;  hc : w✝ ∈ List.map (fun x => x i) (rows i);  m : w✝.has ‖x - RR i‖
  obtain ⟨c,k,rfl⟩ := List.mem_map.1 hc
  --> c : Fin 5 → Cell;  k : c ∈ rows i;  hc : c i ∈ List.map (fun x => x i) (rows i)
  --> m : (c i).has ‖x - RR i‖
  have o (j) : rgood i j c := of_decide_eq_true (List.all_eq_true.1 (rok2 i j) c k)
  have M (j) : (c j).has ‖x-RR j‖ := by
    rcases (o j).2 with rfl|⟨a,b⟩
    --> hi : ∀ (x_1 : Fin 5), ‖x - RR j‖ ≤ ‖x - RR x_1‖;  k : c ∈ rows j
    --> hc : c j ∈ List.map (fun x => x j) (rows j);  m : (c j).has ‖x - RR j‖
    --> o : ∀ (j_1 : Fin 5), rgood j j_1 c
    · exact m
    --> a : (c j).h = 0;  b : (c j).l ≤ (c i).l ∨ 0 < (c i).h ∧ (c j).l + (c i).h ≤ DD i j
    refine ⟨?_,by simp [a]⟩
    --> ⊢ ↑(c j).l ≤ ‖x - RR j‖
    rcases b with b|⟨b,d⟩
    --> b : (c j).l ≤ (c i).l
    · rify at b; /-> b : ↑(c j).l ≤ ↑(c i).l -/ linarith [m.1,hi j]
    --> b : 0 < (c i).h;  d : (c j).l + (c i).h ≤ DD i j
    · rify at b d; /-> b : 0 < ↑(c i).h;  d : ↑(c j).l + ↑(c i).h ≤ ↑(DD i j) -/ linarith [m.2 b,dd i j,norm_sub_le_norm_sub_add_norm_sub (RR i) x (RR j),norm_sub_rev x (RR i)]
  have C := fun j => cell (o j).1 (n j) (M j)
  --> C : ∀ (j : Fin 5), 0 ≤ ff ↑(AA j) ↑(PP j) ‖x - RR j‖ ∧ ff ↑(AA j) ↑(PP j) ‖x - RR j‖ ≤ ↑(c j).F ∧ ww ↑(ZZ j) ↑(AA j) ↑(PP j) ‖x - RR j‖ ≤ ↑(c j).W
  have K := (Rat.cast_le (K:=ℝ)).2 ((rok i).2 c k)
  --> K : ↑((∑ j, (c j).F) ^ 2 / 2 + ∑ j, (c j).W) ≤ ↑KK
  push_cast at K
  --> K : (∑ i, ↑(c i).F) ^ 2 / 2 + ∑ i, ↑(c i).W ≤ ↑KK
  refine le_trans ?_ K
  --> ⊢ … ≤ (∑ i, ↑(c i).F) ^ 2 / 2 + ∑ i, ↑(c i).W
  gcongr with j
  --> ⊢ ‖∑ j, vv (↑(AA j)) (↑(PP j)) (x - RR j)‖ ≤ ∑ i, ↑(c i).F
  · exact norm_sum_le_of_le _ fun j _ => (vn (n j) (C j).1).trans_le (C j).2.1
  --> j : Fin 5;  a✝ : j ∈ Finset.univ  ⊢ ww ↑(ZZ j) ↑(AA j) ↑(PP j) ‖x - RR j‖ ≤ ↑(c j).W
  · exact (C j).2.2
def pgood (c e : Cell) : Prop :=
 let P := c.F*e.F
 let M := CC-(c.W+c.F^2/2+e.W+e.F^2/2)/11
 let d := max (c.h-e.l) (e.h-c.l)
 let B := P/(2*c.h*e.h)
 P≤M ∨ 0<c.h ∧ 0<e.h ∧ 0<d ∧ 0≤M+bb/(c.h+e.h) ∧ ((bb≤2*B*d^3 ∧ P-bb/d≤M) ∨ (P+B*d^2-M)^3≤27*B*bb^2/4)
instance (c e) : Decidable (pgood c e) := by unfold pgood; /-> ⊢ Decidable (have P := c.F * e.F; have M := CC - (c.W + c.F ^ 2 / 2 + e.W + e.F ^ 2 / 2) / 11; have d := max (c.h - e.l) (e.h - c.l); have B := P / (2 * c.h * e.h); P ≤ M ∨ 0 < c.h ∧ 0 < e.h ∧ 0 < d ∧ 0 ≤ M + bb / (c.h + e.h) ∧ (bb ≤ 2 * B * d ^ 3 ∧ P - bb / d ≤ M ∨ (P + B * d ^ 2 - M) ^ 3 ≤ 27 * B * bb ^ 2 / 4)) -/ infer_instance
lemma tok : cov 0 tab=true ∧ ∀ c∈tab,c.ok 1 aa pp := by decide +kernel
lemma pok : ∀ c∈tab,∀ e∈tab,pgood c e := by
  suffices h : ∀ L, L=tab → ∀ c∈L,∀ e∈tab,pgood c e from h _ rfl
  --> ⊢ ∀ (L : List Cell), L = tab → ∀ c ∈ L, ∀ e ∈ tab, pgood c e
  intro L h; unfold tab at h; subst h
  repeat (refine List.forall_mem_cons.2 ⟨by decide +kernel,?_⟩)
  --> ⊢ ∀ x ∈ [], ∀ e ∈ tab, pgood x e
  exact List.forall_mem_nil _
def one (z : Space) := ww 1 aa pp ‖z‖+‖vv aa pp z‖^2/2
lemma scal {P B d b M r I : ℝ} (hB : 0≤B) (hd : 0<d) (hb : 0<b) (hr : 0<r) (h : I≤P) (k : d≤r → I≤P-B*(r^2-d^2)) (o : (b≤2*B*d^3 ∧ P-b/d≤M) ∨ (P+B*d^2-M)^3≤27*B*b^2/4) : I-b/r≤M := by
  have A (t) (l : d≤t) : P-B*(t^2-d^2)-b/t≤M := by
    have ht := hd.trans_le l
    --> ht : 0 < t
    rcases o with ⟨u,v⟩|u
    --> u : b ≤ 2 * B * d ^ 3;  v : P - b / d ≤ M
    · have : b/d-b/t≤B*(t^2-d^2) := by
        have w : B*d*d*(d+d)≤B*d*t*(t+d) := by gcongr
        have w : b≤B*d*t*(t+d) := by linarith
        field_simp
        --> ⊢ b * (t - d) ≤ d * t * B * (t ^ 2 - d ^ 2)
        linarith [mul_le_mul_of_nonneg_left w (sub_nonneg.2 l)]
      linarith
    --> u : (P + B * d ^ 2 - M) ^ 3 ≤ 27 * B * b ^ 2 / 4
    · have e : 27*B*b^2/4=(B*t^2+b/t)^3-(B*t^2-b/t/2)^2*(B*t^2+4*b/t) := by field_simp; /-> ⊢ 27 * B * b ^ 2 * t ^ 3 * 2 ^ 2 = 4 * ((B * t ^ 3 + b) ^ 3 * 2 ^ 2 - (B * t ^ 3 * 2 - b) ^ 2 * (B * t ^ 3 + b * 4)) -/ ring
      have : P+B*d^2-M≤B*t^2+b/t := le_of_pow_le_pow_left₀ (n:=3) (by simp) (by positivity) (u.trans (by rw [e]; /-> ⊢ (B * t ^ 2 + b / t) ^ 3 - (B * t ^ 2 - b / t / 2) ^ 2 * (B * t ^ 2 + 4 * b / t) ≤ (B * t ^ 2 + b / t) ^ 3 -/ exact sub_le_self _ (by positivity)))
      linarith
  rcases le_total d r with l|l
  --> l : d ≤ r
  · linarith [A r l,k l]
  --> l : r ≤ d
  · have : b/d≤b/r := by gcongr
    linarith [A d le_rfl]
lemma pairpt (x y : Space) (hx : 0<‖x‖) (hy : 0<‖y‖) (hr : 0<‖x-y‖) : (one x+one y)/11+inner ℝ (vv aa pp x) (vv aa pp y)≤CC+bb/‖x-y‖ := by
  obtain ⟨c,hc,m⟩ := cover _ 0 tok.1 ‖x‖ (by simp)
  --> c : Cell;  hc : c ∈ tab;  m : c.has ‖x‖
  obtain ⟨e,he,n⟩ := cover _ 0 tok.1 ‖y‖ (by simp)
  --> e : Cell;  he : e ∈ tab;  n : e.has ‖y‖
  obtain ⟨a0,a1,a2⟩ := cell (tok.2 c hc) hx m
  --> a0 : 0 ≤ ff ↑aa ↑pp ‖x‖;  a1 : ff ↑aa ↑pp ‖x‖ ≤ ↑c.F;  a2 : ww ↑1 ↑aa ↑pp ‖x‖ ≤ ↑c.W
  obtain ⟨b0,b1,b2⟩ := cell (tok.2 e he) hy n
  --> b0 : 0 ≤ ff ↑aa ↑pp ‖y‖;  b1 : ff ↑aa ↑pp ‖y‖ ≤ ↑e.F;  b2 : ww ↑1 ↑aa ↑pp ‖y‖ ≤ ↑e.W
  have c0 := a0.trans a1
  --> c0 : 0 ≤ ↑c.F
  have e0 := b0.trans b1
  --> e0 : 0 ≤ ↑e.F
  have hb : (0:ℝ)<bb := by norm_num [bb]
  suffices inner ℝ (vv aa pp x) (vv aa pp y)-bb/‖x-y‖≤CC-(c.W+c.F^2/2+e.W+e.F^2/2)/11 by
    --> this : inner ℝ (vv (↑aa) (↑pp) x) (vv (↑aa) (↑pp) y) - ↑bb / ‖x - y‖ ≤ ↑CC - (↑c.W + ↑c.F ^ 2 / 2 + ↑e.W + ↑e.F ^ 2 / 2) / 11
    unfold one; rw [vn hx a0,vn hy b0]; push_cast at a2 b2
    --> a2 : ww 1 ↑aa ↑pp ‖x‖ ≤ ↑c.W;  b2 : ww 1 ↑aa ↑pp ‖y‖ ≤ ↑e.W
    --> ⊢ (ww 1 ↑aa ↑pp ‖x‖ + ff ↑aa ↑pp ‖x‖ ^ 2 / 2 + (ww 1 ↑aa ↑pp ‖y‖ + ff ↑aa ↑pp ‖y‖ ^ 2 / 2)) / 11 + … ≤ ↑CC + ↑bb / ‖x - y‖
    linarith [pow_le_pow_left₀ a0 a1 2,pow_le_pow_left₀ b0 b1 2]
  have I : inner ℝ (vv aa pp x) (vv aa pp y)≤c.F*e.F := (real_inner_le_norm _ _).trans (by rw [vn hx a0,vn hy b0]; /-> ⊢ ff ↑aa ↑pp ‖x‖ * ff ↑aa ↑pp ‖y‖ ≤ ↑c.F * ↑e.F -/ gcongr)
  have o := pok c hc e he
  --> o : pgood c e
  simp only [pgood,←Rat.cast_le (K:=ℝ),←Rat.cast_lt (K:=ℝ)] at o
  push_cast at o
  obtain o|⟨ch,eh,d0,ng,o⟩ := o
  --> o : ↑c.F * ↑e.F ≤ ↑CC - (↑c.W + ↑c.F ^ 2 / 2 + ↑e.W + ↑e.F ^ 2 / 2) / 11
  · linarith [div_pos hb hr]
  --> ch : 0 < ↑c.h;  eh : 0 < ↑e.h;  d0 : 0 < max (↑c.h - ↑e.l) (↑e.h - ↑c.l)
  --> ng : 0 ≤ ↑CC - (↑c.W + ↑c.F ^ 2 / 2 + ↑e.W + ↑e.F ^ 2 / 2) / 11 + ↑bb / (↑c.h + ↑e.h)
  --> o : ↑bb ≤ 2 * (↑c.F * ↑e.F / (2 * ↑c.h * ↑e.h)) * max (↑c.h - ↑e.l) (↑e.h - ↑c.l) ^ 3 ∧ ↑c.F * ↑e.F - ↑bb / max (↑c.h - ↑e.l) (↑e.h - ↑c.l) ≤ ↑CC - (↑c.W + ↑c.F ^ 2 / 2 + ↑e.W + ↑e.F ^ 2 / 2) / 11 ∨ (↑c.F * ↑e.F + ↑c.F * ↑e.F / (2 * ↑c.h * ↑e.h) * max (↑c.h - ↑e.l) (↑e.h - ↑c.l) ^ 2 - (↑CC - (↑c.W + ↑c.F ^ 2 / 2 + ↑e.W + ↑e.F ^ 2 / 2) / 11)) ^ 3 ≤ 27 * (↑c.F * ↑e.F / (2 * ↑c.h * ↑e.h)) * ↑bb ^ 2 / 4
  have m2 := m.2 ch
  --> m2 : ‖x‖ ≤ ↑c.h
  have n2 := n.2 eh
  --> n2 : ‖y‖ ≤ ↑e.h
  have E : inner ℝ (vv aa pp x) (vv aa pp y)=ff aa pp ‖x‖*ff aa pp ‖y‖*(inner ℝ x y/(‖x‖*‖y‖)) := by
    simp only [vv,real_inner_smul_left,real_inner_smul_right]; /-> ⊢ ff ↑aa ↑pp ‖y‖ / ‖y‖ * (ff ↑aa ↑pp ‖x‖ / ‖x‖ * inner ℝ x y) = … -/ ring
  rcases le_total (inner ℝ x y/(‖x‖*‖y‖)) 0 with s|s
  --> s : inner ℝ x y / (‖x‖ * ‖y‖) ≤ 0
  · have := mul_nonpos_of_nonneg_of_nonpos (mul_nonneg a0 b0) s
    --> this : ff ↑aa ↑pp ‖x‖ * ff ↑aa ↑pp ‖y‖ * (inner ℝ x y / (‖x‖ * ‖y‖)) ≤ 0
    have : (bb:ℝ)/(c.h+e.h)≤bb/‖x-y‖ := by gcongr; /-> ⊢ ‖x - y‖ ≤ ↑c.h + ↑e.h -/ linarith [norm_sub_le x y]
    linarith
  --> s : 0 ≤ inner ℝ x y / (‖x‖ * ‖y‖)
  refine scal (by positivity) d0 hb hr I (fun l => ?_) o
  --> l : max (↑c.h - ↑e.l) (↑e.h - ↑c.l) ≤ ‖x - y‖
  --> ⊢ … ≤ ↑c.F * ↑e.F - ↑c.F * ↑e.F / (2 * ↑c.h * ↑e.h) * (‖x - y‖ ^ 2 - max (↑c.h - ↑e.l) (↑e.h - ↑c.l) ^ 2)
  have D : (‖x‖-‖y‖)^2≤(max (c.h-e.l:ℝ) (e.h-c.l))^2 := by
    apply sq_le_sq' <;> linarith [m.1,n.1,le_max_left (c.h-e.l:ℝ) (e.h-c.l),le_max_right (c.h-e.l:ℝ) (e.h-c.l)]
  generalize max (c.h-e.l:ℝ) (e.h-c.l)=d at *
  --> d : ℝ;  d0 : 0 < d
  --> o : ↑bb ≤ … * d ^ 3 ∧ ↑c.F * ↑e.F - ↑bb / d ≤ … ∨ (↑c.F * ↑e.F + ↑c.F * ↑e.F / (2 * ↑c.h * ↑e.h) * d ^ 2 - …) ^ 3 ≤ …
  --> l : d ≤ ‖x - y‖;  D : (‖x‖ - ‖y‖) ^ 2 ≤ d ^ 2
  --> ⊢ … ≤ ↑c.F * ↑e.F - ↑c.F * ↑e.F / (2 * ↑c.h * ↑e.h) * (‖x - y‖ ^ 2 - d ^ 2)
  have p : 0≤‖x-y‖^2-d^2 := sub_nonneg.2 (by gcongr)
  have u : inner ℝ x y/(‖x‖*‖y‖)≤1-(‖x-y‖^2-d^2)/(2*c.h*e.h) := calc
    _ ≤ 1-(‖x-y‖^2-d^2)/(2*‖x‖*‖y‖) := by field_simp; /-> ⊢ inner ℝ x y * 2 ≤ ‖x‖ * ‖y‖ * 2 - (‖x - y‖ ^ 2 - d ^ 2) -/ linarith [norm_sub_sq_real x y]
    _ ≤ _ := by gcongr
  rw [E]
  --> ⊢ ff ↑aa ↑pp ‖x‖ * ff ↑aa ↑pp ‖y‖ * (inner ℝ x y / (‖x‖ * ‖y‖)) ≤ …
  exact (mul_le_mul (mul_le_mul a1 b1 b0 c0) u s (by positivity)).trans_eq (by ring)
lemma tri (n : ℕ) (v : Fin n → Space) (u : Fin n → ℝ) (C : ℝ) : ∑ i,∑ j∈Finset.Iio i,((u j+u i)/11+inner ℝ (v j) (v i)-C)=(n-1)/11*∑ i,u i+(‖∑ i,v i‖^2-∑ i,‖v i‖^2)/2-n*(n-1)/2*C := by
  induction n with
  --> v : Fin 0 → Space;  u : Fin 0 → ℝ  ⊢ … = (↑0 - 1) / 11 * ∑ i, u i + … - ↑0 * (↑0 - 1) / 2 * C
  | zero => simp
  | succ n ih =>
    --> ih : ∀ (v : Fin n → Space) (u : Fin n → ℝ), ∑ i, ∑ j < i, ((u j + u i) / 11 + inner ℝ (v j) (v i) - C) = (↑n - 1) / 11 * ∑ i, u i + (‖∑ i, v i‖ ^ 2 - ∑ i, ‖v i‖ ^ 2) / 2 - ↑n * (↑n - 1) / 2 * C
    --> v : Fin (n + 1) → Space;  u : Fin (n + 1) → ℝ
    --> ⊢ … = (↑(n + 1) - 1) / 11 * ∑ i, u i + … - ↑(n + 1) * (↑(n + 1) - 1) / 2 * C
    simp only [Fin.sum_univ_castSucc,Fin.sum_Iio_castSucc]
    --> ⊢ ∑ x, ∑ i < x, ((u i.castSucc + u x.castSucc) / 11 + inner ℝ (v i.castSucc) (v x.castSucc) - C) + ∑ j < Fin.last n, ((u j + u (Fin.last n)) / 11 + inner ℝ (v j) (v (Fin.last n)) - C) = (↑(n + 1) - 1) / 11 * (∑ i, u i.castSucc + u (Fin.last n)) + (‖∑ i, v i.castSucc + v (Fin.last n)‖ ^ 2 - (∑ i, ‖v i.castSucc‖ ^ 2 + ‖v (Fin.last n)‖ ^ 2)) / 2 - ↑(n + 1) * (↑(n + 1) - 1) / 2 * C
    rw [ih,Fin.Iio_last_eq_map,Finset.sum_map,norm_add_sq_real]
    --> ⊢ (↑n - 1) / 11 * ∑ i, u i.castSucc + (‖∑ i, v i.castSucc‖ ^ 2 - ∑ i, ‖v i.castSucc‖ ^ 2) / 2 - ↑n * (↑n - 1) / 2 * C + ∑ x, ((u (Fin.castSuccEmb x) + u (Fin.last n)) / 11 + inner ℝ (v (Fin.castSuccEmb x)) (v (Fin.last n)) - C) = … + (‖∑ i, v i.castSucc‖ ^ 2 + 2 * inner ℝ (∑ i, v i.castSucc) (v (Fin.last n)) + ‖v (Fin.last n)‖ ^ 2 - …) / 2 - ↑(n + 1) * (↑(n + 1) - 1) / 2 * C
    simp [Finset.sum_add_distrib,←Finset.sum_div,sum_inner]
    --> ⊢ … + ((∑ i, u i.castSucc + ↑n * u (Fin.last n)) / 11 + ∑ x, inner ℝ (v x.castSucc) (v (Fin.last n)) - ↑n * C) = ↑n / 11 * … + (‖∑ i, v i.castSucc‖ ^ 2 + 2 * ∑ i, inner ℝ (v i.castSucc) (v (Fin.last n)) - ∑ i, ‖v i.castSucc‖ ^ 2) / 2 - (↑n + 1) * ↑n / 2 * C
    ring
lemma pospt (z : Fin 12 → Space) (h : ∀ i,0<‖z i‖) (k : ∀ i j,j≠i → 0<‖z j-z i‖) : ‖∑ i,vv aa pp (z i)‖^2/2+∑ i,ww 1 aa pp ‖z i‖≤66*CC+bb*∑ i,∑ j∈Finset.Iio i,1/‖z j-z i‖ := by
  have := (tri 12 (fun i => vv aa pp (z i)) (fun i => one (z i)) CC).symm.trans_le (c:=bb*∑ i,∑ j∈Finset.Iio i,1/‖z j-z i‖) (by
    --> ⊢ ∑ i, ∑ j < i, ((one (z j) + one (z i)) / 11 + inner ℝ (vv (↑aa) (↑pp) (z j)) (vv (↑aa) (↑pp) (z i)) - ↑CC) ≤ ↑bb * ∑ i, ∑ j < i, 1 / ‖z j - z i‖
    simp only [Finset.mul_sum,mul_one_div]
    --> ⊢ … ≤ ∑ x, ∑ x_1 < x, ↑bb / ‖z x_1 - z x‖
    refine Finset.sum_le_sum fun i _ => Finset.sum_le_sum fun j l => ?_
    --> i : Fin 12;  x✝ : i ∈ Finset.univ;  j : Fin 12;  l : j ∈ Finset.Iio i
    --> ⊢ (one (z j) + one (z i)) / 11 + inner ℝ (vv (↑aa) (↑pp) (z j)) (vv (↑aa) (↑pp) (z i)) - ↑CC ≤ ↑bb / ‖z j - z i‖
    linarith [pairpt _ _ (h j) (h i) (k i j (Finset.mem_Iio.1 l).ne)])
  --> this : (↑12 - 1) / 11 * ∑ i, one (z i) + (‖∑ i, vv (↑aa) (↑pp) (z i)‖ ^ 2 - ∑ i, ‖vv (↑aa) (↑pp) (z i)‖ ^ 2) / 2 - ↑12 * (↑12 - 1) / 2 * ↑CC ≤ ↑bb * ∑ i, ∑ j < i, 1 / ‖z j - z i‖
  simp only [one,Finset.sum_add_distrib,←Finset.sum_div] at this
  --> this : (↑12 - 1) / 11 * (∑ x, ww 1 ↑aa ↑pp ‖z x‖ + (∑ i, ‖vv (↑aa) (↑pp) (z i)‖ ^ 2) / 2) + … - ↑12 * (↑12 - 1) / 2 * ↑CC ≤ ↑bb * ∑ i, ∑ j < i, 1 / ‖z j - z i‖
  push_cast at this; /-> this : (12 - 1) / 11 * … + … - 12 * (12 - 1) / 2 * ↑CC ≤ ↑bb * ∑ i, ∑ j < i, 1 / ‖z j - z i‖ -/ linarith
def VN (f : X N → ℝ) (i : Fin N) := ∑ j,(ZZ j:ℝ)*UU f (fun x => x i-RR j)
def vN (x : Space) := ∑ j,(ZZ j:ℝ)/‖x-RR j‖
lemma nl (x : Space) : (nuclei.map fun n => n.1/‖x-n.2‖).sum=vN x := by simp [nuclei,vN,Fin.sum_univ_succ,ZZ,RR]
lemma zn (j) : (0:ℝ)≤ZZ j := by fin_cases j <;> simp [ZZ]
abbrev M12 := molecule 12 6 nuclei
def rep := nuclearRepulsion nuclei
def VE (f : X N → ℝ) (e : Fin 12 → Fin N) := ∑ i,∑ j∈Finset.Iio i,UU f (fun x => x (e i)-x (e j))
def EL (f : X N → ℝ) (e : Fin 12 → Fin N) := ∑ i,(1/2*TT f (e i)-VN f (e i))+VE f e+rep*1
def el (f : X N → ℝ) (e : Fin 12 → Fin N) (x : X N) := ∑ i,1/2*‖GG f (e i) x‖^2+M12.potential (fun i => x (e i))*f x^2
section
variable {f : X N → ℝ} {e : Fin 12 → Fin N}
lemma Test.vn (h : Test f) (i) : HI (fun x => vN (x i)*f x^2) (VN f i) :=
 (HI.all fun j => (h.u (cen1 i (RR j))).mul (ZZ j)).eq fun x => by
  --> ⊢ ∑ i_1, ↑(ZZ i_1) * (f x ^ 2 / ‖x i - RR i_1‖) = vN (x i) * f x ^ 2
  rw [vN,Finset.sum_mul]; congr! 1; /-> x✝ : Fin 5;  a✝ : x✝ ∈ Finset.univ  ⊢ ↑(ZZ x✝) * (f x ^ 2 / ‖x i - RR x✝‖) = ↑(ZZ x✝) / ‖x i - RR x✝‖ * f x ^ 2 -/ ring
lemma Test.ve (h : Test f) (k : e.Injective) : HI (fun x => (∑ i,∑ j∈Finset.Iio i,1/‖x (e i)-x (e j)‖)*f x^2) (VE f e) :=
 (HI.all fun i => HI.sum (Finset.Iio i) fun j l => h.u (cen2 (k.ne (Finset.mem_Iio.1 l).ne))).eq fun x => by
  --> ⊢ ∑ i, ∑ i_1 < i, f x ^ 2 / ‖x (e i) - x (e i_1)‖ = (∑ i, ∑ j < i, 1 / ‖x (e i) - x (e j)‖) * f x ^ 2
  simp only [Finset.sum_mul,one_div_mul_eq_div]
lemma Test.en (h : Test f) (n : ∫ x,f x^2=1) (k : e.Injective) : HI (el f e) (EL f e) :=
 (((HI.all fun i => ((h.t (e i)).mul (1/2)).sub (h.vn (e i))).add (h.ve k)).add ((h.n n).mul rep)).eq fun x => by
  --> ⊢ ∑ i, (1 / 2 * ‖GG f (e i) x‖ ^ 2 - vN (x (e i)) * f x ^ 2) + (∑ i, ∑ j < i, 1 / ‖x (e i) - x (e j)‖) * f x ^ 2 + rep * f x ^ 2 = el f e x
  simp only [el,molecule,coulomb,nl,Finset.sum_sub_distrib,←Finset.sum_mul,rep]; /-> ⊢ ∑ x_1, 1 / 2 * ‖GG f (e x_1) x‖ ^ 2 - (∑ i, vN (x (e i))) * f x ^ 2 + … + nuclearRepulsion nuclei * f x ^ 2 = ∑ i, 1 / 2 * ‖GG f (e i) x‖ ^ 2 + (∑ i, ∑ j < i, 1 / ‖x (e i) - x (e j)‖ - ∑ i, vN (x (e i)) + nuclearRepulsion nuclei) * f x ^ 2 -/ ring
lemma ELlow (h : Test f) (n : ∫ x,f x^2=1) (e) : VE f e+rep-12*KK≤EL f e := by
  have a (i) : VN f i≤1/2*TT f i+KK*1 := barta h (fun j => cen1 i (RR j)) (fun j => ZZ j) (fun j => AA j) (fun j => PP j) (fun j => by fin_cases j <;> norm_num [PP]) ((h.n n).mul KK) (.of_forall fun x => nucpt (x i))
  have : ∑ i : Fin 12,-(KK:ℝ)≤∑ i,(1/2*TT f (e i)-VN f (e i)) := Finset.sum_le_sum fun i _ => by linarith [a (e i)]
  rw [Fin.sum_const,nsmul_eq_mul] at this
  --> this : ↑12 * -↑KK ≤ ∑ i, (1 / 2 * TT f (e i) - VN f (e i))
  unfold EL; push_cast at this; /-> this : 12 * -↑KK ≤ ∑ i, (1 / 2 * TT f (e i) - VN f (e i))  ⊢ VE f e + rep - 12 * ↑KK ≤ ∑ i, (1 / 2 * TT f (e i) - VN f (e i)) + VE f e + rep * 1 -/ linarith
lemma kin (f : X N → ℝ) (x) : kinetic (fun _ => 1) f x=∑ i,1/2*‖GG f i x‖^2 := by
  simp [ee,kinetic,GG,EuclideanSpace.norm_sq_eq,Finset.mul_sum,div_eq_inv_mul]
lemma ts {S : Particles N} (h : S.IsState f) : Test f := ⟨h.1,h.2.1⟩
end
lemma e12 (f) : M12.energy f=∫ x,el f id x := by
  unfold Particles.energy el; congr 1; ext x; congr 1; /-> x : Fin 12 → Space  ⊢ kinetic M12.mass f x = ∑ i, 1 / 2 * ‖GG f (id i) x‖ ^ 2 -/ exact kin f x
lemma E12 {f} (h : M12.IsState f) : M12.energy f=EL f id := (e12 f).trans ((ts h).en h.2.2.2 Function.injective_id).2
def WP (f : X 13 → ℝ) := ∑ j : Fin 12,UU f fun x => x (Fin.last 12)-x j.castSucc
lemma E13 {f} (h : particles.IsState f) : particles.energy f=EL f Fin.castSucc+1/2*TT f (Fin.last 12)+VN f (Fin.last 12)-WP f := by
  have t := ts h
  --> t : Test f
  refine (((((t.en h.2.2.2 (Fin.castSucc_injective 12)).add ((t.t (Fin.last 12)).mul (1/2))).add (t.vn (Fin.last 12))).sub (HI.all fun j : Fin 12 => t.u (cen2 (Fin.castSucc_ne_last j)))).eq fun x => ?_).2
  --> x : X 13
  --> ⊢ el f Fin.castSucc x + 1 / 2 * ‖GG f (Fin.last 12) x‖ ^ 2 + vN (x (Fin.last 12)) * f x ^ 2 - ∑ i, f x ^ 2 / ‖x (Fin.last 12) - x i.castSucc‖ = kinetic particles.mass f x + particles.potential x * f x ^ 2
  have m : particles.mass=fun _ => 1 := by ext i; /-> i : Fin 13  ⊢ particles.mass i = 1 -/ fin_cases i <;> rfl
  --> m : particles.mass = fun x => 1
  have c (i : Fin 12) : (![-1,-1,-1,-1,-1,-1,-1,-1,-1,-1,-1,-1,1] : Fin 13 → ℝ) i.castSucc= -1 := by fin_cases i <;> rfl
  have d : (![-1,-1,-1,-1,-1,-1,-1,-1,-1,-1,-1,-1,1] : Fin 13 → ℝ) (Fin.last 12)=1 := rfl
  rw [m,kin]
  --> ⊢ … = ∑ i, 1 / 2 * ‖GG f i x‖ ^ 2 + particles.potential x * f x ^ 2
  simp only [particles,moving,el,molecule,coulomb,Fin.sum_univ_castSucc (n:=12),Fin.sum_Iio_castSucc,Fin.Iio_last_eq_map,Finset.sum_map,Fin.coe_castSuccEmb,c,d,mul_div_assoc,List.sum_map_mul_left,nl]
  simp only [div_eq_mul_inv,Finset.sum_add_distrib,Finset.sum_sub_distrib,←Finset.mul_sum]
  ring
lemma low13 {f} (h : particles.IsState f) : (1-bb)*EL f Fin.castSucc+bb*rep-40.94088≤particles.energy f := by
  have t := ts h
  --> t : Test f
  have I : HI (fun x : X 13 => (66*CC+bb*∑ i : Fin 12,∑ j∈Finset.Iio i,1/‖x i.castSucc-x j.castSucc‖)*f x^2) _ := (((t.n h.2.2.2).mul (66*CC)).add ((t.ve (Fin.castSucc_injective 12)).mul bb)).eq fun x => by ring
  --> I : HI (fun x => (66 * ↑CC + ↑bb * ∑ i, ∑ j < i, 1 / ‖x i.castSucc - x j.castSucc‖) * f x ^ 2) (66 * ↑CC * 1 + ↑bb * VE f Fin.castSucc)
  have a := barta t (fun j : Fin 12 => cen2 (Fin.castSucc_ne_last j)) (fun _ => 1) (fun _ => aa) (fun _ => pp) (fun _ => by norm_num [pp]) I (by
    --> ⊢ ∀ᵐ (x : X 13), (∀ (j : Fin 12), 0 < ‖x (Fin.last 12) - x j.castSucc‖) → ‖∑ j, vv (↑aa) (↑pp) (x (Fin.last 12) - x j.castSucc)‖ ^ 2 / 2 + ∑ j, ww 1 ↑aa ↑pp ‖x (Fin.last 12) - x j.castSucc‖ ≤ 66 * ↑CC + ↑bb * ∑ i, ∑ j < i, 1 / ‖x i.castSucc - x j.castSucc‖
    have : ∀ᵐ x : X 13,∀ i j,j≠i → 0<‖x i-x j‖ := ae_all_iff.2 fun i => ae_all_iff.2 fun j => ae_all_iff.2 fun k => (cen2 k).n
    filter_upwards [this] with x k n
    --> x : X 13;  k : ∀ (i j : Fin 13), j ≠ i → 0 < ‖x i - x j‖
    --> n : ∀ (j : Fin 12), 0 < ‖x (Fin.last 12) - x j.castSucc‖
    have := pospt _ n (fun i j l => by rw [sub_sub_sub_cancel_left]; /-> i j : Fin 12;  l : j ≠ i  ⊢ 0 < ‖x i.castSucc - x j.castSucc‖ -/ exact k _ _ (by simpa using l))
    --> this : ‖∑ i, vv (↑aa) (↑pp) (x (Fin.last 12) - x i.castSucc)‖ ^ 2 / 2 + ∑ i, ww 1 ↑aa ↑pp ‖x (Fin.last 12) - x i.castSucc‖ ≤ 66 * ↑CC + ↑bb * ∑ i, ∑ j < i, 1 / ‖x (Fin.last 12) - x j.castSucc - (x (Fin.last 12) - x i.castSucc)‖
    simpa only [sub_sub_sub_cancel_left] using this)
  --> a : (∑ j, 1 * UU f fun x => x (Fin.last 12) - x j.castSucc) ≤ 1 / 2 * TT f (Fin.last 12) + (66 * ↑CC * 1 + ↑bb * VE f Fin.castSucc)
  have b := ELlow t h.2.2.2 Fin.castSucc
  --> b : VE f Fin.castSucc + rep - 12 * ↑KK ≤ EL f Fin.castSucc
  have c : 0≤VN f (Fin.last 12) := Finset.sum_nonneg fun j _ => mul_nonneg (zn j) (Un ..)
  rw [E13 h,WP]
  --> ⊢ … ≤ EL f Fin.castSucc + 1 / 2 * TT f (Fin.last 12) + VN f (Fin.last 12) - ∑ j, UU f fun x => x (Fin.last 12) - x j.castSucc
  simp only [one_mul,bb,CC,KK] at a b ⊢
  --> b : VE f Fin.castSucc + rep - 12 * ↑11.68 ≤ EL f Fin.castSucc
  --> a : (∑ x, UU f fun x_1 => x_1 (Fin.last 12) - x_1 x.castSucc) ≤ 1 / 2 * TT f (Fin.last 12) + (66 * ↑0.2954 * 1 + ↑0.153 * VE f Fin.castSucc)
  --> ⊢ (1 - ↑0.153) * EL f Fin.castSucc + ↑0.153 * rep - 40.94088 ≤ …
  norm_num at a b c ⊢
  --> a : … ≤ 1 / 2 * TT f (Fin.last 12) + (48741 / 2500 + 153 / 1000 * VE f Fin.castSucc)
  --> b : VE f Fin.castSucc + rep ≤ EL f Fin.castSucc + 3504 / 25
  --> ⊢ 847 / 1000 * EL f Fin.castSucc + 153 / 1000 * rep ≤ (… - …) + 511761 / 12500
  linarith
def sn (x : X 12) (y : Space) : X 13 := Fin.snoc x y
lemma sn1 (x y) (i : Fin 12) : sn x y i.castSucc=x i := by simp [sn]
lemma sn2 (x y) : sn x y (Fin.last 12)=y := Fin.snoc_last ..
lemma fub {f : X 13 → ℝ} {a} (h : HI f a) : Integrable (fun y => ∫ x,f (sn x y)) ∧ ∫ y,∫ x,f (sn x y)=a := by
  have m := (volume_preserving_piFinSuccAbove (fun _ : Fin 13 => Space) (Fin.last 12)).symm
  --> m : MeasurePreserving (⇑(MeasurableEquiv.piFinSuccAbove (fun x => Space) (Fin.last 12)).symm) volume volume
  have e (p) : (MeasurableEquiv.piFinSuccAbove (fun _ : Fin 13 => Space) (Fin.last 12)).symm p=sn p.2 p.1 := Fin.insertNth_last' _ _
  --> e : ∀ (p : Space × (Fin 12 → Space)), (MeasurableEquiv.piFinSuccAbove (fun x => Space) (Fin.last 12)).symm p = sn p.2 p.1
  have I := m.integrable_comp_of_integrable h.1
  --> I : Integrable (f ∘ ⇑(MeasurableEquiv.piFinSuccAbove (fun x => Space) (Fin.last 12)).symm) volume
  have J := m.integral_comp' f
  --> J : ∫ (x : Space × (Fin 12 → Space)), f ((MeasurableEquiv.piFinSuccAbove (fun x => Space) (Fin.last 12)).symm x) ∂volume = ∫ (y : Fin (12 + 1) → Space), f y ∂volume
  simp only [Function.comp_def,e] at I J
  --> I : Integrable (fun x => f (sn x.2 x.1)) volume
  --> J : ∫ (x : Space × (Fin 12 → Space)), f (sn x.2 x.1) ∂volume = ∫ (y : Fin (12 + 1) → Space), f y ∂volume
  exact ⟨I.integral_prod_left,(integral_prod _ I).symm.trans (J.trans h.2)⟩
lemma snd (y) : ContDiff ℝ (⊤:ℕ∞) (sn · y) := by
  refine contDiff_pi.2 (Fin.lastCases ?_ fun i => ?_) <;> simp only [sn1,sn2] <;> fun_prop
lemma fdl {E F : Type} [NormedAddCommGroup E] [NormedSpace ℝ E] [NormedAddCommGroup F] [NormedSpace ℝ F] {f : E → ℝ} {g : F → ℝ} (a : ContDiff ℝ (⊤:ℕ∞) f) (b : ContDiff ℝ (⊤:ℕ∞) g) {x v y w} (h : ∀ t : ℝ,f (x+t • v)=g (y+t • w)) : fderiv ℝ f x v=fderiv ℝ g y w := by
  rw [←(a.differentiable (by simp) x).lineDeriv_eq_fderiv,←(b.differentiable (by simp) y).lineDeriv_eq_fderiv]
  simp only [lineDeriv,h]
lemma els {f : X 13 → ℝ} (h : Test f) (y) : ∫ x,el f Fin.castSucc (sn x y)=M12.energy fun x => f (sn x y) := by
  have G (i : Fin 12) (x) : GG f i.castSucc (sn x y)=GG (fun x => f (sn x y)) i x := by
    ext k
    --> k : Fin 3  ⊢ (GG f i.castSucc (sn x y)).ofLp k = (GG (fun x => f (sn x y)) i x).ofLp k
    refine fdl h.d (h.d.comp (snd y)) fun t => congrArg f (funext (Fin.lastCases ?_ fun j => ?_))
    --> t : ℝ
    --> ⊢ (sn x y + t • ee i.castSucc k) (Fin.last 12) = (fun x => sn x y) (x + t • ee i k) (Fin.last 12)
    · simp only [Pi.add_apply,Pi.smul_apply,sn2,ee,Pi.single_eq_of_ne (Fin.castSucc_ne_last i).symm,smul_zero,add_zero]
    --> t : ℝ;  j : Fin 12
    --> ⊢ (sn x y + t • ee i.castSucc k) j.castSucc = (fun x => sn x y) (x + t • ee i k) j.castSucc
    · simp [sn1,ee,Pi.single_apply]
  simp only [e12,el,G,sn1,id]
lemma emul (f : X 12 → ℝ) (d : ContDiff ℝ (⊤:ℕ∞) f) (c : ℝ) : M12.energy (fun x => c*f x)=c^2*M12.energy f := by
  unfold Particles.energy kinetic
  --> ⊢ ∫ (x : Fin 12 → Space), ∑ i, ∑ k, (fderiv ℝ (fun x => c * f x) x) (Pi.single i (EuclideanSpace.single k 1)) ^ 2 / (2 * M12.mass i) + M12.potential x * (fun x => c * f x) x ^ 2 = c ^ 2 * ∫ (x : Fin 12 → Space), ∑ i, ∑ k, (fderiv ℝ f x) (Pi.single i (EuclideanSpace.single k 1)) ^ 2 / (2 * M12.mass i) + M12.potential x * f x ^ 2
  rw [←integral_const_mul]; congr 1; ext x
  --> x : Fin 12 → Space  ⊢ … = c ^ 2 * (… + M12.potential x * f x ^ 2)
  simp only [fderiv_const_mul (d.differentiable (by simp) x),ContinuousLinearMap.smul_apply,smul_eq_mul,mul_pow,mul_div_assoc,←Finset.mul_sum]; /-> ⊢ c ^ 2 * ∑ i, ∑ i_1, (fderiv ℝ f x) (Pi.single i (EuclideanSpace.single i_1 1)) ^ 2 / (2 * M12.mass i) + M12.potential x * (c ^ 2 * f x ^ 2) = … -/ ring
lemma unn {E : ℝ} (l : ∀ f,M12.IsState f → E≤M12.energy f) {f : X 12 → ℝ} (h : Test f) (p : Pauli 6 f) : E*∫ x,f x^2≤M12.energy f := by
  by_cases z : f=0
  --> z : f = 0
  · simp [z,Particles.energy,kinetic]
  --> z : ¬f = 0
  obtain ⟨x,hx⟩ := Function.ne_iff.1 z
  --> x : X 12;  hx : f x ≠ 0 x
  have n : 0<∫ x,f x^2 := integral_pos_of_integrable_nonneg_nonzero (x:=x) (h.d.continuous.pow 2) (h.int (h.d.continuous.pow 2) (by simp)) (fun x => sq_nonneg _) (by simpa using hx)
  have e : (√(∫ x,f x^2))⁻¹^2=(∫ x,f x^2)⁻¹ := by rw [inv_pow,Real.sq_sqrt n.le]
  generalize (√(∫ x,f x^2))⁻¹=c at e
  --> c : ℝ;  e : c ^ 2 = (∫ (x : X 12), f x ^ 2)⁻¹
  have := l (fun x => c*f x) ⟨contDiff_const.mul h.d,h.s.mul_left,fun i j a b x => by simp [p i j a b x],by simp only [mul_pow,integral_const_mul,e]; /-> ⊢ (∫ (x : X 12), f x ^ 2)⁻¹ * ∫ (a : Fin 12 → Space), f a ^ 2 = 1 -/ field_simp⟩
  --> this : E ≤ M12.energy fun x => c * f x
  rwa [emul f h.d,e,le_inv_mul_iff₀' n] at this
lemma lab (i j : Fin 12) : (![0,0,0,0,0,0,1,1,1,1,1,1,2] : Fin 13 → ℕ) i.castSucc=(![0,0,0,0,0,0,1,1,1,1,1,1,2] : Fin 13 → ℕ) j.castSucc ↔ (i.val<6 ↔ j.val<6) := by revert i j; /-> ⊢ ∀ (i j : Fin 12), … -/ decide
lemma sw1 (i j k : Fin 12) : Equiv.swap i.castSucc j.castSucc k.castSucc=(Equiv.swap i j k).castSucc := (Fin.castSucc_injective 12).swap_apply ..
lemma sw2 : ∀ i j : Fin 12, Equiv.swap i.castSucc j.castSucc (Fin.last 12)=Fin.last 12 := by decide
lemma slice {E : ℝ} (l : ∀ f,M12.IsState f → E≤M12.energy f) {f} (h : particles.IsState f) : E≤EL f Fin.castSucc := by
  have t := ts h
  --> t : Test f
  have a := fub ((t.n h.2.2.2).mul E)
  --> a : Integrable (fun y => ∫ (x : X 12), E * f (sn x y) ^ 2) volume ∧ ∫ (y : Space) (x : X 12), E * f (sn x y) ^ 2 = E * 1
  have b := fub (t.en h.2.2.2 (Fin.castSucc_injective 12))
  --> b : Integrable (fun y => ∫ (x : X 12), el f Fin.castSucc (sn x y)) volume ∧ ∫ (y : Space) (x : X 12), el f Fin.castSucc (sn x y) = EL f Fin.castSucc
  rw [←mul_one E,←a.2,←b.2]
  --> ⊢ ∫ (y : Space) (x : X 12), E * f (sn x y) ^ 2 ≤ ∫ (y : Space) (x : X 12), el f Fin.castSucc (sn x y)
  refine integral_mono a.1 b.1 fun y => ?_
  --> y : Space  ⊢ ∫ (x : X 12), E * f (sn x y) ^ 2 ≤ ∫ (x : X 12), el f Fin.castSucc (sn x y)
  simp only [els t,integral_const_mul]
  --> ⊢ E * ∫ (a : X 12), f (sn a y) ^ 2 ≤ M12.energy fun x => f (sn x y)
  refine unn l ⟨t.d.comp (snd y),?_⟩ fun i j u v x => ?_
  --> ⊢ HasCompactSupport fun a => f (sn a y)
  · refine HasCompactSupport.intro (IsCompact.image t.s (f:=fun (x : X 13) (i : Fin 12) => x i.castSucc) (by fun_prop)) fun x k => ?_
    --> x : X 12;  k : x ∉ (fun x i => x i.castSucc) '' tsupport f  ⊢ f (sn x y) = 0
    by_contra z
    --> z : ¬f (sn x y) = 0  ⊢ False
    exact k ⟨sn x y,subset_tsupport _ z,funext (sn1 x y)⟩
  --> i j : Fin 12;  u : i ≠ j;  v : ↑i < 6 ↔ ↑j < 6;  x : Fin 12 → Space
  --> ⊢ f (sn (x ∘ ⇑(Equiv.swap i j)) y) = -f (sn x y)
  · have := h.2.2.1 i.castSucc j.castSucc (by simpa using u) ((lab i j).2 v) (sn x y)
    --> this : f (sn x y ∘ ⇑(Equiv.swap i.castSucc j.castSucc)) = if ![0, 0, 0, 0, 0, 0, 1, 1, 1, 1, 1, 1, 2] i.castSucc ∈ [] then f (sn x y) else -f (sn x y)
    rw [if_neg List.not_mem_nil] at this
    --> this : f (sn x y ∘ ⇑(Equiv.swap i.castSucc j.castSucc)) = -f (sn x y)
    refine Eq.trans (congrArg f (funext (Fin.lastCases ?_ fun k => ?_))) this <;> simp only [Function.comp,sw1,sw2,sn1,sn2]
lemma spread {E : Type} [NormedAddCommGroup E] [NormedSpace ℝ E] [FiniteDimensional ℝ E] [MeasureSpace E] [BorelSpace E] [(volume : Measure E).IsAddHaarMeasure] {f : E → ℝ} (d : ContDiff ℝ (⊤:ℕ∞) f) (s : HasCompactSupport f) (n : 0<∫ x,f x^2) {m} (v : Fin m → Fin 3 → E) {t : ℝ} (ht : 0<t) : ∃ g : E → ℝ,ContDiff ℝ (⊤:ℕ∞) g ∧ HasCompactSupport g ∧ (∫ x,g x^2=1) ∧ (∀ i,∫ x,∑ k,fderiv ℝ g x (v i k)^2≤t) ∧ ∃ c r : ℝ,g=fun x => c*f (r • x) := by
  have ev : ∀ᶠ r : ℝ in 𝓝 0,∀ i,r^2*((∫ x,∑ k,fderiv ℝ f x (v i k)^2)/∫ x,f x^2)<t := eventually_all.2 fun i => ContinuousAt.eventually_lt (by fun_prop) continuousAt_const (by simpa using ht)
  obtain ⟨r,hr,k⟩ := ev.exists_gt
  --> r : ℝ;  hr : 0 < r
  --> k : ∀ (i : Fin m), r ^ 2 * ((∫ (x : E), ∑ k, (fderiv ℝ f x) (v i k) ^ 2) / ∫ (x : E), f x ^ 2) < t
  obtain ⟨c,hc⟩ : ∃ c : ℝ,c^2=r^Module.finrank ℝ E/∫ x,f x^2 := ⟨_,Real.sq_sqrt (by positivity)⟩
  have D : ContDiff ℝ (⊤:ℕ∞) fun x => f (r • x) := by fun_prop
  refine ⟨fun x => c*f (r • x),contDiff_const.mul D,(s.comp_smul hr.ne').mul_left,?_,fun i => le_of_eq_of_le ?_ (k i).le,c,r,rfl⟩
  --> ⊢ ∫ (x : E), (fun x => c * f (r • x)) x ^ 2 = 1
  · simp only [mul_pow,integral_const_mul]
    --> ⊢ c ^ 2 * ∫ (a : E), f (r • a) ^ 2 = 1
    rw [Measure.integral_comp_smul volume (fun x => f x^2),hc,abs_of_pos (by positivity),smul_eq_mul]; /-> ⊢ (r ^ Module.finrank ℝ E / ∫ (x : E), f x ^ 2) * ((r ^ Module.finrank ℝ E)⁻¹ * ∫ (x : E), f x ^ 2) = 1 -/ field_simp
  --> i : Fin m
  --> ⊢ ∫ (x : E), ∑ k, (fderiv ℝ (fun x => c * f (r • x)) x) (v i k) ^ 2 = r ^ 2 * ((∫ (x : E), ∑ k, (fderiv ℝ f x) (v i k) ^ 2) / ∫ (x : E), f x ^ 2)
  · simp only [fderiv_const_mul (D.differentiable (by simp) _),fderiv_comp_smul,ContinuousLinearMap.smul_apply,smul_eq_mul,mul_pow,←Finset.mul_sum,integral_const_mul]
    --> ⊢ c ^ 2 * (r ^ 2 * ∫ (a : E), ∑ i_1, (fderiv ℝ f (r • a)) (v i i_1) ^ 2) = …
    rw [Measure.integral_comp_smul volume (fun x => ∑ k,fderiv ℝ f x (v i k)^2),hc,abs_of_pos (by positivity),smul_eq_mul]; /-> ⊢ (r ^ Module.finrank ℝ E / ∫ (x : E), f x ^ 2) * (r ^ 2 * ((r ^ Module.finrank ℝ E)⁻¹ * ∫ (x : E), ∑ k, (fderiv ℝ f x) (v i k) ^ 2)) = … -/ field_simp
lemma gn (f : X N → ℝ) (i x) : ‖GG f i x‖^2=∑ k,fderiv ℝ f x (ee i k)^2 := by simp [GG,EuclideanSpace.norm_sq_eq]
lemma up12 {f} (h : M12.IsState f) {t : ℝ} (ht : 0<t) : ∃ g,M12.IsState g ∧ M12.energy g≤rep+6*t^2+66*t := by
  obtain ⟨g,d,s,n,k,c,r,e⟩ := spread h.1 h.2.1 (by rw [h.2.2.2]; simp) ee (pow_pos ht 2)
  --> g : (Fin 12 → Space) → ℝ;  d : ContDiff ℝ (↑⊤) g;  s : HasCompactSupport g
  --> n : ∫ (x : Fin 12 → Space), g x ^ 2 = 1
  --> k : ∀ (i : Fin 12), ∫ (x : Fin 12 → Space), ∑ k, (fderiv ℝ g x) (ee i k) ^ 2 ≤ t ^ 2;  c r : ℝ
  --> e : g = fun x => c * f (r • x)
  have H : M12.IsState g := ⟨d,s,fun i j a b x => by
    --> i j : Fin 12;  a : i ≠ j;  b : ↑i < 6 ↔ ↑j < 6;  x : Fin 12 → Space
    --> ⊢ g (x ∘ ⇑(Equiv.swap i j)) = -g x
    rw [e]; exact (congrArg (c*·) (h.2.2.1 i j a b (r • x))).trans (mul_neg _ _),n⟩
  have T (i) : TT g i≤t^2 := by simpa only [TT,gn] using k i
  refine ⟨g,H,?_⟩
  --> ⊢ M12.energy g ≤ rep + 6 * t ^ 2 + 66 * t
  rw [E12 H]
  --> ⊢ EL g id ≤ rep + 6 * t ^ 2 + 66 * t
  calc _ ≤ ∑ i : Fin 12,(1/2*t^2-0)+∑ i : Fin 12,∑ j∈Finset.Iio i,t+rep*1 := by
        unfold EL VE; gcongr with i _ i _ j l
        --> i : Fin 12;  a✝ : i ∈ Finset.univ  ⊢ TT g (id i) ≤ t ^ 2
        · exact T _
        --> i : Fin 12;  a✝ : i ∈ Finset.univ  ⊢ 0 ≤ VN g (id i)
        · exact Finset.sum_nonneg fun j _ => mul_nonneg (zn j) (Un ..)
        --> i : Fin 12;  a✝ : i ∈ Finset.univ;  j : Fin 12;  l : j ∈ Finset.Iio i
        --> ⊢ (UU g fun x => x (id i) - x (id j)) ≤ t
        · exact hyd (ts H) n (cen2 (Finset.mem_Iio.1 l).ne) ht (T _)
    _ = _ := by simp only [Finset.sum_const,Fin.card_Iio]; simp [Fin.sum_univ_succ]; /-> ⊢ 12 * (2⁻¹ * t ^ 2) + (t + ((1 + 1) * t + ((1 + 1 + 1) * t + ((1 + 1 + 1 + 1) * t + ((1 + 1 + 1 + 1 + 1) * t + ((1 + 1 + 1 + 1 + 1 + 1) * t + ((1 + 1 + 1 + 1 + 1 + 1 + 1) * t + ((1 + 1 + 1 + 1 + 1 + 1 + 1 + 1) * t + ((1 + 1 + 1 + 1 + 1 + 1 + 1 + 1 + 1) * t + ((1 + 1 + 1 + 1 + 1 + 1 + 1 + 1 + 1 + 1) * t + (1 + 1 + 1 + 1 + 1 + 1 + 1 + 1 + 1 + 1 + 1) * t)))))))))) + rep = rep + 6 * t ^ 2 + 66 * t -/ ring
lemma up13 {f} (h : M12.IsState f) {t : ℝ} (ht : 0<t) : ∃ g,particles.IsState g ∧ particles.energy g≤M12.energy f+6*t^2+66*t := by
  let b : ContDiffBump (0:Space) := ⟨1,2,by simp,by simp⟩
  have bp : 0<∫ x,b x^2 := Continuous.integral_pos_of_hasCompactSupport_nonneg_nonzero (x:=0) (b.continuous.pow 2) (b.hasCompactSupport.mono (by intro x; simp)) (fun x => sq_nonneg _) (by rw [b.one_of_mem_closedBall (by simp [b])]; /-> ⊢ 1 ^ 2 ≠ 0 -/ simp)
  obtain ⟨g,d,s,n,k,-⟩ := spread b.contDiff b.hasCompactSupport bp (fun (_ : Fin 1) k => EuclideanSpace.single k 1) (pow_pos ht 2)
  --> g : Space → ℝ;  d : ContDiff ℝ (↑⊤) g;  s : HasCompactSupport g;  n : ∫ (x : Space), g x ^ 2 = 1
  --> k : ∀ (i : Fin 1), ∫ (x : Space), ∑ k, (fderiv ℝ g x) (EuclideanSpace.single k 1) ^ 2 ≤ t ^ 2
  let F : X 13 → ℝ := fun x => g (x (Fin.last 12))*f fun i => x i.castSucc
  have e (x y) : F (sn x y)=g y*f x := by simp only [F,sn1,sn2]
  have df := h.1
  --> df : ContDiff ℝ (↑⊤) f
  have T : Test F := by
    refine ⟨by unfold F; fun_prop,HasCompactSupport.intro ((IsCompact.prod h.2.1 s).image (f:=fun p => sn p.1 p.2) (by unfold sn; fun_prop)) fun x k => ?_⟩
    --> x : X 13;  k : x ∉ (fun p => sn p.1 p.2) '' tsupport f ×ˢ tsupport g  ⊢ F x = 0
    by_contra z
    --> z : ¬F x = 0  ⊢ False
    exact k ⟨(Fin.init x,x (Fin.last 12)),⟨subset_tsupport _ (right_ne_zero_of_mul z),subset_tsupport _ (left_ne_zero_of_mul z)⟩,Fin.snoc_init_self x⟩
  have nn : ∫ x,F x^2=1 := by
    rw [←(fub (f:=fun x => F x^2) ⟨T.int (T.d.continuous.pow 2) (by simp),rfl⟩).2]
    --> ⊢ ∫ (y : Space) (x : X 12), F (sn x y) ^ 2 = 1
    simp only [e,mul_pow,integral_const_mul,h.2.2.2,mul_one,n]
  have H : particles.IsState F := by
    refine ⟨T.d,T.s,fun i j u v x => ?_,nn⟩
    --> i j : Fin 13;  u : i ≠ j
    --> v : ![0, 0, 0, 0, 0, 0, 1, 1, 1, 1, 1, 1, 2] i = ![0, 0, 0, 0, 0, 0, 1, 1, 1, 1, 1, 1, 2] j
    --> x : Fin 13 → Space
    --> ⊢ F (x ∘ ⇑(Equiv.swap i j)) = if ![0, 0, 0, 0, 0, 0, 1, 1, 1, 1, 1, 1, 2] i ∈ [] then F x else -F x
    have : i≠Fin.last 12 ∧ j≠Fin.last 12 := by clear * - u v; revert i j; /-> ⊢ ∀ (i j : Fin 13), i ≠ j → ![0, 0, 0, 0, 0, 0, 1, 1, 1, 1, 1, 1, 2] i = ![0, 0, 0, 0, 0, 0, 1, 1, 1, 1, 1, 1, 2] j → i ≠ Fin.last 12 ∧ j ≠ Fin.last 12 -/ decide
    obtain ⟨i,rfl⟩ := Fin.exists_castSucc_eq.2 this.1
    --> i : Fin 12;  u : i.castSucc ≠ j
    --> v : ![0, 0, 0, 0, 0, 0, 1, 1, 1, 1, 1, 1, 2] i.castSucc = ![0, 0, 0, 0, 0, 0, 1, 1, 1, 1, 1, 1, 2] j
    --> this : i.castSucc ≠ Fin.last 12 ∧ j ≠ Fin.last 12
    --> ⊢ F (x ∘ ⇑(Equiv.swap i.castSucc j)) = if … i.castSucc ∈ [] then F x else -F x
    obtain ⟨j,rfl⟩ := Fin.exists_castSucc_eq.2 this.2
    --> j : Fin 12;  u : i.castSucc ≠ j.castSucc
    --> v : ![0, 0, 0, 0, 0, 0, 1, 1, 1, 1, 1, 1, 2] i.castSucc = ![0, 0, 0, 0, 0, 0, 1, 1, 1, 1, 1, 1, 2] j.castSucc
    --> this : i.castSucc ≠ Fin.last 12 ∧ j.castSucc ≠ Fin.last 12
    --> ⊢ F (x ∘ ⇑(Equiv.swap i.castSucc j.castSucc)) = …
    simp only [List.not_mem_nil,if_false,F,Function.comp,sw1,sw2,←mul_neg]
    --> ⊢ (g (x (Fin.last 12)) * f fun i_1 => x ((Equiv.swap i j) i_1).castSucc) = g (x (Fin.last 12)) * -f fun i => x i.castSucc
    exact congrArg _ (h.2.2.1 i j (by simpa using u) ((lab i j).1 v) fun i => x i.castSucc)
  have A : EL F Fin.castSucc=M12.energy f := by
    rw [←(fub (T.en nn (Fin.castSucc_injective 12))).2]
    --> ⊢ ∫ (y : Space) (x : X 12), el F Fin.castSucc (sn x y) = M12.energy f
    simp only [els T,e,emul f df,integral_mul_const,n,one_mul]
  have G (x y k) : fderiv ℝ F (sn x y) (ee (Fin.last 12) k)=fderiv ℝ (fun y => f x*g y) y (EuclideanSpace.single k 1) := fdl T.d (contDiff_const.mul d) fun t => by
    --> ht : 0 < t✝
    --> k✝ : ∀ (i : Fin 1), ∫ (x : Space), ∑ k, (fderiv ℝ g x) (EuclideanSpace.single k 1) ^ 2 ≤ t✝ ^ 2
    --> x : X 12;  y : Space;  k : Fin 3
    --> ⊢ F (sn x y + t • ee (Fin.last 12) k) = f x * g (y + t • EuclideanSpace.single k 1)
    simp only [F,Pi.add_apply,Pi.smul_apply,sn1,sn2,ee,Pi.single_eq_same,Pi.single_eq_of_ne (Fin.castSucc_ne_last _),smul_zero,add_zero]; /-> ⊢ (g (y + t • EuclideanSpace.single k 1) * f fun i => x i) = f x * g (y + t • EuclideanSpace.single k 1) -/ ring
  have B : TT F (Fin.last 12)≤t^2 := by
    rw [←(fub (T.t _)).2]
    --> ⊢ ∫ (y : Space) (x : X 12), ‖GG F (Fin.last 12) (sn x y)‖ ^ 2 ≤ t ^ 2
    simpa only [gn,G,fderiv_const_mul (d.differentiable (by simp) _),ContinuousLinearMap.smul_apply,smul_eq_mul,mul_pow,←Finset.mul_sum,integral_mul_const,h.2.2.2,one_mul] using k 0
  have C : VN F (Fin.last 12)≤∑ j,(ZZ j:ℝ)*t := Finset.sum_le_sum fun j _ => mul_le_mul_of_nonneg_left (hyd T nn (cen1 _ _) ht B) (zn j)
  have D : ∑ j,(ZZ j:ℝ)*t=12*t := by simp [ZZ,Fin.sum_univ_succ]; /-> ⊢ 4 * t + (3 * t + (3 * t + (t + t))) = 12 * t -/ ring
  have W : 0≤WP F := Finset.sum_nonneg fun j _ => Un ..
  exact ⟨F,H,by rw [E13 H]; /-> ⊢ EL F Fin.castSucc + 1 / 2 * TT F (Fin.last 12) + VN F (Fin.last 12) - WP F ≤ M12.energy f + 6 * t ^ 2 + 66 * t -/ linarith [sq_nonneg t]⟩
lemma liml {S : Particles N} {a b : ℝ} (l : ∀ f,S.IsState f → a≤S.energy f) (h : ∀ t : ℝ,0<t → ∃ g,S.IsState g ∧ S.energy g≤b+6*t^2+66*t) : a≤b := by
  by_contra k
  --> k : ¬a ≤ b  ⊢ False
  have : ∀ᶠ t : ℝ in 𝓝 0,b+6*t^2+66*t<a := ContinuousAt.eventually_lt (by fun_prop) continuousAt_const (by simpa using k)
  obtain ⟨t,p,q⟩ := this.exists_gt
  --> t : ℝ;  p : 0 < t;  q : b + 6 * t ^ 2 + 66 * t < a
  obtain ⟨g,u,v⟩ := h t p
  --> g : (Fin N → Space) → ℝ;  u : S.IsState g;  v : S.energy g ≤ b + 6 * t ^ 2 + 66 * t
  linarith [l g u]
lemma gle {S : Particles N} {a : ℝ} (l : ∀ f,S.IsState f → a≤S.energy f) (f) (h : S.IsState f) : S.groundEnergy≤S.energy f := csInf_le ⟨a,Set.forall_mem_image.2 l⟩ ⟨f,h,rfl⟩
lemma leg {S : Particles N} {a : ℝ} {f} (h : S.IsState f) (l : ∀ f,S.IsState f → a≤S.energy f) : a≤S.groundEnergy := le_csInf ⟨_,f,h,rfl⟩ (Set.forall_mem_image.2 l)
lemma both : 0≤quantity ∧ quantity≤40.94088 := by
  change 0≤M12.groundEnergy-_ ∧ M12.groundEnergy-_≤_
  --> ⊢ 0 ≤ M12.groundEnergy - particles.groundEnergy ∧ M12.groundEnergy - particles.groundEnergy ≤ 40.94088
  by_cases ex : ∃ f,M12.IsState f
  --> ex : ∃ f, M12.IsState f
  · obtain ⟨f,h⟩ := ex
    --> f : (Fin 12 → Space) → ℝ;  h : M12.IsState f
    obtain ⟨g,k,-⟩ := up13 h one_pos
    --> g : (Fin 13 → Space) → ℝ;  k : particles.IsState g
    have l := gle (S:=M12) (a:=rep-12*KK) fun f h => by
      --> h✝ : M12.IsState f✝  ⊢ rep - 12 * ↑KK ≤ M12.energy f
      have : 0≤VE f id := Finset.sum_nonneg fun _ _ => Finset.sum_nonneg fun _ _ => Un ..
      linarith [E12 h,ELlow (ts h) h.2.2.2 id]
    --> l : ∀ (f : (Fin 12 → Space) → ℝ), M12.IsState f → M12.groundEnergy ≤ M12.energy f
    have u := liml l fun t => up12 h
    --> u : M12.groundEnergy ≤ rep
    have L (f) (h : particles.IsState f) : M12.groundEnergy-40.94088≤particles.energy f := by
      have := low13 h
      --> this : (1 - ↑bb) * EL f Fin.castSucc + ↑bb * rep - 40.94088 ≤ particles.energy f
      norm_num [bb] at this
      --> this : 847 / 1000 * EL f Fin.castSucc + 153 / 1000 * rep ≤ particles.energy f + 511761 / 12500
      linarith [slice l h]
    have := leg h fun f h => liml (gle L) fun t => up13 h
    --> this : particles.groundEnergy ≤ M12.groundEnergy
    constructor <;> linarith [leg k L]
  --> ex : ¬∃ f, M12.IsState f
  · rw [not_exists] at ex
    --> ex : ∀ (x : (Fin 12 → Space) → ℝ), ¬M12.IsState x
    have no (f) : ¬particles.IsState f := fun h => by
      --> f : (Fin 13 → Space) → ℝ;  h : particles.IsState f  ⊢ False
      linarith [slice (E:=EL f Fin.castSucc+1) (fun f h => (ex f h).elim) h]
    norm_num [Particles.groundEnergy,ex,no]
theorem main : Facts → Claim (0) ∧ ¬Claim (40.940881) := by
  refine fun _ => ⟨both.1,fun h => ?_⟩
  --> x✝ : Facts;  h : Claim 40.940881  ⊢ False
  unfold Claim at h; /-> h : 40.940881 ≤ quantity -/ linarith [both.2]
```
